# Energy of the molecule C₂H₅NO (SMILES CC=NO): bounds proved in Lean

## Problem

I want rigorous lower and upper bounds on the ground-state energy of the molecule C₂H₅NO (SMILES CC=NO), in hartree. It has 32 electrons, whose total spin is free. The Hamiltonian is the nonrelativistic Coulomb one, with fixed point nuclei, and the energy includes their repulsion. The Lean file below gives their positions in bohr.

## Result

The exact value is between -485.85 and -207.6686. The bounds differ by 57% of the size of the lower one.

## The claim in Lean 4

```lean
import Mathlib

open MeasureTheory

abbrev Space := EuclideanSpace ℝ (Fin 3)

/-- `N` quantum particles: their masses, their potential energy, and a condition on their wave function. -/
structure Particles (N : ℕ) where
  mass : Fin N → ℝ
  potential : (Fin N → Space) → ℝ
  Allowed : ((Fin N → Space) → ℝ) → Prop

def Particles.IsState {N : ℕ} (S : Particles N) (ψ : (Fin N → Space) → ℝ) : Prop :=
  ContDiff ℝ (⊤ : ℕ∞) ψ ∧ HasCompactSupport ψ ∧ S.Allowed ψ ∧ ∫ x, ψ x ^ 2 = 1

noncomputable def kinetic {N : ℕ} (mass : Fin N → ℝ) (ψ : (Fin N → Space) → ℝ)
    (x : Fin N → Space) : ℝ :=
  ∑ i, ∑ k, fderiv ℝ ψ x (Pi.single i (EuclideanSpace.single k 1)) ^ 2 / (2 * mass i)

noncomputable def Particles.energy {N : ℕ} (S : Particles N) (ψ : (Fin N → Space) → ℝ) : ℝ :=
  ∫ x, (kinetic S.mass ψ x + S.potential x * ψ x ^ 2)

noncomputable def Particles.groundEnergy {N : ℕ} (S : Particles N) : ℝ :=
  sInf (S.energy '' {ψ | S.IsState ψ})

/-- The Pauli principle for electrons, of which the first `up` have spin up and the rest spin down. -/
def Pauli {N : ℕ} (up : ℕ) (ψ : (Fin N → Space) → ℝ) : Prop :=
  ∀ i j : Fin N, i ≠ j → (i.val < up ↔ j.val < up) → ∀ x, ψ (x ∘ Equiv.swap i j) = -ψ x

/-- The Coulomb energy of electrons at `x`, among nuclei given as (charge, position). -/
noncomputable def coulomb {N : ℕ} (nuclei : List (ℝ × Space)) (x : Fin N → Space) : ℝ :=
  ∑ i, ((∑ j ∈ Finset.Iio i, 1 / ‖x i - x j‖) - (nuclei.map fun n => n.1 / ‖x i - n.2‖).sum)

/-- The Coulomb repulsion of the nuclei, with each pair counted once. -/
noncomputable def nuclearRepulsion : List (ℝ × Space) → ℝ
  | [] => 0
  | n :: rest => (rest.map fun m => n.1 * m.1 / ‖n.2 - m.2‖).sum + nuclearRepulsion rest

/-- `N` electrons, `up` of them with spin up, among fixed nuclei. -/
noncomputable def molecule (N up : ℕ) (nuclei : List (ℝ × Space)) : Particles N where
  mass _ := 1
  potential x := coulomb nuclei x + nuclearRepulsion nuclei
  Allowed := Pauli up

/-- The same particles, with a further condition on their wave function. -/
def Particles.restrict {N : ℕ} (S : Particles N) (P : ((Fin N → Space) → ℝ) → Prop) : Particles N :=
  { S with Allowed := fun ψ => S.Allowed ψ ∧ P ψ }

/-- The same particles, with `V` added to their potential energy. -/
def Particles.perturb {N : ℕ} (S : Particles N) (V : (Fin N → Space) → ℝ) : Particles N :=
  { S with potential := fun x => S.potential x + V x }

/-- The energy levels, by the min-max principle. They are counted from 0, with multiplicity. -/
noncomputable def Particles.level {N : ℕ} (S : Particles N) (k : ℕ) : ℝ :=
  sInf {E | ∃ ψ : Fin (k + 1) → (Fin N → Space) → ℝ, ∀ c : Fin (k + 1) → ℝ, ∑ a, c a ^ 2 = 1 →
    S.IsState (∑ a, c a • ψ a) ∧ S.energy (∑ a, c a • ψ a) ≤ E}

noncomputable def mean {N : ℕ} (f ψ : (Fin N → Space) → ℝ) : ℝ :=
  ∫ x, f x * ψ x ^ 2

/-- The value of `A` in the ground state, or its least value if there are several: the lower limit of
`A ψ` as the energy of `ψ` tends to the lowest. -/
noncomputable def Particles.groundValue {N : ℕ} (S : Particles N) (A : ((Fin N → Space) → ℝ) → ℝ) : ℝ :=
  sSup {a | ∃ ε > 0, ∀ ψ, S.IsState ψ → S.energy ψ ≤ S.groundEnergy + ε → a ≤ A ψ}

noncomputable def nuclei : List (ℝ × Space) :=
  [(6, !₂[0, 0.933, 2.778]), (6, !₂[0, -1.264, 1.018]), (7, !₂[0, -1.255, -1.363]),
   (8, !₂[0, 1.102, -2.552]), (1, !₂[0.031, 2.692, 1.719]), (1, !₂[-1.682, 0.872, 3.962]),
   (1, !₂[1.647, 0.838, 4.009]), (1, !₂[0, -3.142, 1.828]), (1, !₂[0.001, 0.693, -4.332])]

noncomputable def quantity : ℝ :=
  (molecule 32 16 nuclei).groundEnergy

def Claim (bound : ℝ) : Prop :=
  bound ≤ quantity
```

## Numerical facts

These assertions were checked in ball arithmetic. The proof assumes them, as the proposition `Facts` about exact real numbers, with their definitions in the namespace `Numerics`. A body of `...` stands for an array in the certificate.

```python
def ri(i: Nat, j: Nat) -> Real: ...
def Z(i: Nat) -> Real: ...
def ex(i: Nat) -> Real: ...
def X(i: Nat, j: Nat) -> Real: ...
def C0(i: Nat, j: Nat) -> Real: ...
def L(i: Nat) -> Nat: ...
def DI(i: Nat, j: Nat) -> Nat: ...
def ka(i: Nat) -> Real: ...
def kb(i: Nat, j: Nat) -> Real: ...
def kc(i: Nat) -> Real: ...
def kq(i: Nat, j: Nat, k: Nat) -> Real: ...
def ht(i: Nat, j: Nat) -> Real: ...
def hc(i: Nat, j: Nat) -> Real: ...
def M(i: Nat, j: Nat) -> Real: ...
def mu() -> Real: ...
assert Z(0)==6 and ri(0,0)==0 and ri(0,1)==933 and ri(0,2)==2778 and Z(1)==6 and ri(1,0)==0 and ri(1,1)==-1264 and ri(1,2)==1018 and Z(2)==7 and ri(2,0)==0 and ri(2,1)==-1255 and ri(2,2)==-1363 and Z(3)==8 and ri(3,0)==0 and ri(3,1)==1102 and ri(3,2)==-2552 and Z(4)==1 and ri(4,0)==31 and ri(4,1)==2692 and ri(4,2)==1719 and Z(5)==1 and ri(5,0)==-1682 and ri(5,1)==872 and ri(5,2)==3962 and Z(6)==1 and ri(6,0)==1647 and ri(6,1)==838 and ri(6,2)==4009 and Z(7)==1 and ri(7,0)==0 and ri(7,1)==-3142 and ri(7,2)==1828 and Z(8)==1 and ri(8,0)==1 and ri(8,1)==693 and ri(8,2)==-4332
def R(a: Nat, k: Nat) -> Real:
    return ri(a,k)/1000
def dd(a: Nat, b: Nat) -> Real:
    return sum((R(a,k)-R(b,k))**2 for k in range(3))
def ov(x: Real, y: Real, z: Real) -> Real:
    return sqrt(pi/(x+y))**3*exp(-(x*y/(x+y))*z)
def co(x: Real, z: Real) -> Real:
    return 2/sqrt(pi)*sqrt(x)*boys(0,x*z)
def xx(p: Nat, q: Nat) -> Real:
    return sum((X(p,k)-X(q,k))**2 for k in range(3))
@table(115,115)
def S(p: Nat, q: Nat) -> Real:
    return ov(ex(p),ex(q),xx(p,q))
@table(115,115,3)
def P(p: Nat, q: Nat, k: Nat) -> Real:
    return (ex(p)*X(p,k)+ex(q)*X(q,k))/(ex(p)+ex(q))
@table(16,115)
def C(i: Nat, p: Nat) -> Real:
    return C0(i,p)-sum((sum(C0(i,a)*C(j,b)*S(a,b) for a in range(115) for b in range(115))/sum(C(j,a)*C(j,b)*S(a,b) for a in range(115) for b in range(115))*C(j,p) if j<i else 0) for j in range(16))
@table(16)
def nn(i: Nat) -> Real:
    return sum(C(i,a)*C(i,b)*S(a,b) for a in range(115) for b in range(115))
def U(i: Nat, p: Nat) -> Real:
    return C(i,p)/sqrt(nn(i))
@table(115,115)
def D(p: Nat, q: Nat) -> Real:
    return sum(U(i,p)*U(i,q) for i in range(16))
def T(p: Nat, q: Nat, k: Nat) -> Real:
    return 4*ex(p)*ex(q)*S(p,q)*(1/(2*(ex(p)+ex(q)))+(P(p,q,k)-X(p,k))*(P(p,q,k)-X(q,k)))
def V(p: Nat, q: Nat, a: Nat) -> Real:
    return S(p,q)*co(ex(p)+ex(q),sum((P(p,q,k)-R(a,k))**2 for k in range(3)))
def eri(p: Nat, q: Nat, a: Nat, b: Nat) -> Real:
    return S(p,q)*S(a,b)*co((ex(p)+ex(q))*(ex(a)+ex(b))/((ex(p)+ex(q))+(ex(a)+ex(b))),sum((P(p,q,k)-P(a,b,k))**2 for k in range(3)))
def en() -> Real:
    return sum((Z(a)*Z(b)/sqrt(dd(a,b)) if a<b else 0) for a in range(9) for b in range(9))
def hh(a: Nat, x: Real) -> Real:
    return sum(hc(a,j)*max(0,ht(a,j)-x)**2 for j in range(24))
def hd(a: Nat, x: Real) -> Real:
    return sum(hc(a,j)*(2*max(0,ht(a,j)-x)) for j in range(24))
def ph(a: Nat, x: Real) -> Real:
    return sum(kc(k)*sum(kq(k,a,j)*ov(ka(k),kb(k,j),x) for j in range(4)) for k in range(10))
def ww(x: Real) -> Real:
    return sum(kc(k)*ov(ka(k),ka(k),x) for k in range(10))
def bg(k: Nat) -> Real:
    return sum(kq(k,a,i)*kq(k,b,j)*ov(kb(k,i),kb(k,j),dd(a,b)) for a in range(9) for b in range(9) for i in range(4) for j in range(4))
def rr(i: Nat) -> Real:
    return real(i)/2000
@table(9,1000000)
def cb(a: Nat, i: Nat) -> Real:
    return (ph(a,rr(i+1)**2) if i<80000 else 0)-rr(i+1)*hd(a,rr(i)**2)-hh(a,rr(i)**2)**2/2
def cell(a: Nat, i: Nat, x: Real) -> Real:
    return hh(a,rr(i+1)**2)-Z(a)+min(rr(i)*(cb(a,i)-x),rr(i+1)*(cb(a,i)-x))
assert all(0<ex(p) for p in range(115))
assert all(0<nn(i) for i in range(16))
assert all(0<ka(k) and 0<=kc(k) and all(0<kb(k,j) and all(0<=kq(k,a,j) for a in range(9)) for j in range(4)) for k in range(10))
assert all(0<=hc(a,j) and ht(a,j)<=rr(L(a))**2 for a in range(9) for j in range(24))
assert all(L(a)<=3000 and 0<=Z(a) and M(a,99999)*500<=-Z(a) for a in range(9))
assert all(a==b or (L(a)+L(b)<=DI(a,b) and rr(DI(a,b))**2<=dd(a,b)) for a in range(9) for b in range(9))
assert all(M(a,i)<=M(a,i+1) for a in range(9) for i in range(99999))
assert all(0<=cell(a,i,M(a,i//10)) for a in range(9) for i in range(1000000))
assert all(0<=cell(a,i,mu()-sum((0 if b==a else M(b,min(99999,max(i+L(b)-L(a),DI(a,b)-(i+1))//10))) for b in range(9))) for a in range(9) for i in range(990000))
assert mu()<=sum(M(a,98000) for a in range(9))
assert all(rr(i+1)*ww(rr(i)**2)<=1 for i in range(1000000))
assert sum(kc(k)*sqrt(pi/(ka(k)+ka(k)))**3/(ka(k)*ka(k)/(ka(k)+ka(k))) for k in range(10))<=500
assert -485.85<=show(32*mu()-16*ww(0)-sum(kc(k)*bg(k) for k in range(10))/2+en())
def cf(p: Nat,q: Nat,a: Nat,b: Nat) -> Real:
    return 2*(D(p,q)*D(a,b))-D(p,b)*D(q,a)
def row(p: Nat,q: Nat) -> Real:
    return sum(((cf(p,q,a,b)+(cf(p,q,b,a) if b<a else 0))*eri(p,q,a,b) if b<=a else 0) for a in range(115) for b in range(115))
assert show(sum(D(p,q)*T(p,q,k) for k in range(3) for p in range(115) for q in range(115))-2*sum(Z(a)*sum(D(p,q)*V(p,q,a) for p in range(115) for q in range(115)) for a in range(9))+sum(((2*row(p,q) if q<p else row(p,q)) if q<=p else 0) for p in range(115) for q in range(115))+en())<-207.6686
```

The certificate's arrays, by value or by size: ri: 9 × 3; Z = [6.0, 6.0, 7.0, 8.0, 1.0, 1.0, 1.0, 1.0, 1.0]; ex: 115; X: 115 × 3; C0: 16 × 115; L = [2700, 2380, 2380, 2500, 1400, 1400, 1400, 1700, 1150]; DI: 9 × 9; ka: 10; kb: 10 × 4; kc: 10; kq: 10 × 9 × 4; ht: 9 × 24; hc: 9 × 24; M: 9 × 100000; mu = -3.7678369812977706.

The calls to `show` printed:

```text
[-485.8497569093822538089728 +/- 3.08e-23]
[-207.6686680420367458766586 +/- 3.72e-6]
```

## Proof

Comments that start with `-->` or `/->` are Lean's own output: what is new in the first goal and its hypotheses before the next tactic, apart from very long entries. In them, … is a subterm that hasn't changed since that goal or hypothesis was last shown.

```lean
noncomputable section
open Real Finset Filter Topology
section
variable {α β : Type} [MeasureSpace α] [MeasureSpace β] {f h : α → ℝ} {u v : ℝ}
def HI (f : α → ℝ) (v : ℝ) := Integrable f ∧ ∫ x, f x = v
lemma HI.add (a : HI f u) (b : HI h v) : HI (fun x => f x+h x) (u+v) := ⟨a.1.add b.1,by rw [integral_add a.1 b.1,a.2,b.2]⟩
lemma HI.sub (a : HI f u) (b : HI h v) : HI (fun x => f x-h x) (u-v) := ⟨a.1.sub b.1,by rw [integral_sub a.1 b.1,a.2,b.2]⟩
lemma HI.mul (a : HI f u) (c : ℝ) : HI (fun x => c*f x) (c*u) := ⟨a.1.const_mul c,by rw [integral_const_mul,a.2]⟩
lemma HI.sum {ι : Type} (s : Finset ι) {f : ι → α → ℝ} {u : ι → ℝ} (a : ∀ i∈s, HI (f i) (u i)) : HI (fun x => ∑ i∈s,f i x) (∑ i∈s,u i) := …  -- left out, as it's much like another proof
lemma HI.to (a : HI f u) (b : ∀ x,f x=h x) (c : u=v) : HI h v := by rwa [←funext b,←c]
lemma hi (a : Integrable f) : HI f (∫ x,f x) := ⟨a,rfl⟩
lemma HI.prod [SigmaFinite (volume : Measure α)] [SigmaFinite (volume : Measure β)] {h : β → ℝ} (a : HI f u) (b : HI h v) : HI (fun x : α×β => f x.1*h x.2) (u*v) := ⟨a.1.mul_prod b.1,by rw [←a.2,←b.2];exact integral_prod_mul f h⟩
lemma HI.comp (a : HI f u) {e : β ≃ᵐ α} (m : MeasurePreserving e) : HI (fun x => f (e x)) u := ⟨m.integrable_comp_of_integrable a.1,(m.integral_comp' f).trans a.2⟩
lemma HI.pi [SigmaFinite (volume : Measure α)] {ι : Type} [Fintype ι] {f : ι → α → ℝ} {u : ι → ℝ} (a : ∀ i,HI (f i) (u i)) : HI (fun x : ι → α => ∏ i,f i (x i)) (∏ i,u i) :=
 ⟨Integrable.fintype_prod fun i => (a i).1,by rw [integral_fintype_prod_volume_eq_prod];exact prod_congr rfl fun i _ => (a i).2⟩
open Numerics
def kr (p d t : ℝ) := √(p/(p+t^2))^3*exp (-(p*t^2/(p+t^2))*d)
lemma kerI {p : ℝ} (hp : 0<p) (d : ℝ) : IntegrableOn (kr p d) (Set.Ioi 0) ∧ 2/√π*∫ t in Set.Ioi 0,kr p d t = co p d := by
 let F := fun y : ℝ => ∫ u in (0:ℝ)..y,exp (-(p*d)*u^2)
 have hF (y) : HasDerivAt F (exp (-(p*d)*y^2)) y := (Continuous.integral_hasStrictDerivAt (f:=fun u => exp (-(p*d)*u^2)) (by fun_prop) 0 y).hasDerivAt
 have H (t : ℝ) (_ : t∈Set.Ici 0) : HasDerivAt (fun t => √p*F (t/√(p+t^2))) (kr p d t) t := by
  have q : 0<p+t^2 := by positivity
  have w := sqrt_pos.2 q
  --> w : 0 < √(p + t ^ 2)
  refine (((hF _).comp t ((hasDerivAt_id' t).fun_div (((hasDerivAt_pow 2 t).const_add p).sqrt q.ne') w.ne')).const_mul √p).congr_deriv ?_
  --> ⊢ √p * (rexp (-(p * d) * (t / √(p + t ^ 2)) ^ 2) * ((1 * √(p + t ^ 2) - t * (↑2 * t ^ (2 - 1) / (2 * √(p + t ^ 2)))) / √(p + t ^ 2) ^ 2)) = kr p d t
  have e : -(p*d)*(t/√(p+t^2))^2= -(p*t^2/(p+t^2))*d := by rw [div_pow,sq_sqrt q.le];/-> ⊢ -(p * d) * (t ^ 2 / (p + t ^ 2)) = -(p * t ^ 2 / (p + t ^ 2)) * d -/ ring
  rw [e,kr,sqrt_div hp.le];norm_num;field_simp;rw [sq_sqrt q.le,sq_sqrt hp.le];/-> ⊢ p + t ^ 2 - t ^ 2 = p -/ ring
 have l : Tendsto (fun t => t/√(p+t^2)) atTop (𝓝 1) := by
  have := (((tendsto_atTop_add_const_left _ p (tendsto_pow_atTop two_ne_zero)).const_div_atTop p).const_sub 1).sqrt
  --> this : Tendsto (fun x => √(1 - p / (p + x ^ 2))) atTop (𝓝 √(1 - 0))
  rw [sub_zero,sqrt_one] at this
  --> this : Tendsto (fun x => √(1 - p / (p + x ^ 2))) atTop (𝓝 1)
  apply this.congr';filter_upwards [eventually_gt_atTop 0] with t ht
  --> t : ℝ;  ht : 0 < t  ⊢ √(1 - p / (p + t ^ 2)) = t / √(p + t ^ 2)
  rw [show 1-p/(p+t^2)=t^2/(p+t^2) by field_simp;ring,sqrt_div (sq_nonneg _),sqrt_sq ht.le]
 have m := ((hF 1).continuousAt.tendsto.comp l).const_mul √p
 --> m : Tendsto (fun x => √p * (F ∘ fun t => t / √(p + t ^ 2)) x) atTop (𝓝 (√p * F 1))
 have n (t : ℝ) (_ : t∈Set.Ioi 0) : 0≤kr p d t := by unfold kr;/-> ⊢ 0 ≤ √(p / (p + t ^ 2)) ^ 3 * rexp (-(p * t ^ 2 / (p + t ^ 2)) * d) -/ positivity
 refine ⟨integrableOn_Ioi_deriv_of_nonneg' H n m,?_⟩
 --> ⊢ 2 / √π * ∫ (t : ℝ) in Set.Ioi 0, kr p d t = co p d
 rw [integral_Ioi_of_hasDerivAt_of_nonneg' H n m];/-> ⊢ 2 / √π * (√p * F 1 - √p * F (0 / √(p + 0 ^ 2))) = co p d -/ simp [F,co,boys,mul_assoc]
lemma coul [SigmaFinite (volume : Measure α)] {p d K : ℝ} (hp : 0<p) (mf : Measurable f) (mh : Measurable h) (f0 : ∀ x,0≤f x) (h0 : ∀ x,0≤h x) (H : ∀ t,HI (fun x => f x*exp (-t^2*h x^2)) (K*kr p d t)) : HI (fun x => f x/h x) (K*co p d) := by
 have I : Integrable (Function.uncurry fun (t:ℝ) x => f x*exp (-t^2*h x^2)) ((volume.restrict (Set.Ioi 0)).prod volume) := by
  refine (integrable_prod_iff (Measurable.aestronglyMeasurable (by fun_prop))).2 ⟨.of_forall fun t => (H t).1,?_⟩
  --> ⊢ Integrable (fun x => ∫ (y : α), ‖Function.uncurry (fun t x => f x * rexp (-t ^ 2 * h x ^ 2)) (x, y)‖) (volume.restrict (Set.Ioi 0))
  simp only [Function.uncurry,norm_mul,norm_eq_abs,abs_exp,abs_of_nonneg (f0 _),(H _).2]
  --> ⊢ Integrable (fun x => K * kr p d x) (volume.restrict (Set.Ioi 0))
  exact (kerI hp d).1.const_mul K
 refine ((hi I.integral_prod_right).mul (2/√π)).to (fun x => ?_) ?_
 --> x : α
 --> ⊢ 2 / √π * ∫ (x_1 : ℝ) in Set.Ioi 0, Function.uncurry (fun t x => f x * rexp (-t ^ 2 * h x ^ 2)) (x_1, x) = f x / h x
 · simp only [Function.uncurry,show ∀ t:ℝ,-t^2*h x^2= -h x^2*t^2 from fun t => by ring]
   --> ⊢ 2 / √π * ∫ (x_1 : ℝ) in Set.Ioi 0, f x * rexp (-h x ^ 2 * x_1 ^ 2) = f x / h x
   rw [integral_const_mul,integral_gaussian_Ioi,sqrt_div pi_pos.le,sqrt_sq (h0 x)];/-> ⊢ 2 / √π * (f x * (√π / h x / 2)) = f x / h x -/ field_simp
 --> ⊢ 2 / √π * ∫ (x : α), ∫ (x_1 : ℝ) in Set.Ioi 0, Function.uncurry (fun t x => f x * rexp (-t ^ 2 * h x ^ 2)) (x_1, x) = K * co p d
 · simp only [Function.uncurry];rw [←integral_integral_swap I];simp only [(H _).2];rw [integral_const_mul,←(kerI hp d).2];/-> ⊢ 2 / √π * (K * ∫ (a : ℝ) in Set.Ioi 0, kr p d a) = K * (2 / √π * ∫ (t : ℝ) in Set.Ioi 0, kr p d t) -/ ring
end
open Numerics
def g (a : ℝ) (A x : Space) := exp (-a*‖x-A‖^2)
lemma ns (x y : Space) : ‖x-y‖^2=∑ k,(x k-y k)^2 := by simp [EuclideanSpace.norm_sq_eq]
@[fun_prop] lemma gc (a A) : ContDiff ℝ (⊤:ℕ∞) (g a A) := by unfold g;simp only [ns];fun_prop
def mid (a b : ℝ) (A B : Space) := (a+b)⁻¹ • (a•A+b•B)
lemma gm {a b : ℝ} (h : 0<a+b) (A B x) : g a A x*g b B x=exp (-(a*b/(a+b))*‖A-B‖^2)*g (a+b) (mid a b A B) x := by
 simp only [g,←exp_add,ns];congr 1;simp [mid,Fin.sum_univ_three];field_simp;ring
lemma gi {a : ℝ} (h : 0<a) (A) : HI (g a A) (√(π/a)^3) := by
 have : ∫ x,g a A x=√(π/a)^3 := by
  unfold g;rw [integral_sub_right_eq_self (fun x : Space => exp (-a*‖x‖^2)),GaussianFourier.integral_rexp_neg_mul_sq_norm h,sqrt_eq_rpow,←rpow_natCast,←rpow_mul (by positivity)];norm_num
 exact ⟨.of_integral_ne_zero (by rw [this];positivity),this⟩
lemma go {a b : ℝ} (h : 0<a+b) (A B) : HI (fun x => g a A x*g b B x) (ov a b (‖A-B‖^2)) := ((gi h _).mul _).to (fun x => (gm h A B x).symm) (mul_comm _ _)
lemma gv {a : ℝ} (h : 0<a) (A B) : HI (fun x => g a A x/‖x-B‖) (√(π/a)^3*co a (‖A-B‖^2)) := by
 refine coul h (gc _ _).continuous.measurable (by fun_prop) (fun _ => exp_nonneg _) (fun _ => norm_nonneg _) fun t => (go (a:=a) (b:=t^2) (by positivity) A B).to (fun _ => rfl) ?_
 rw [ov,kr,←mul_assoc,←mul_pow,←sqrt_mul (by positivity)];congr 3;field_simp
lemma gw {a b : ℝ} (h : 0<a) (k : 0<b) (A B) : HI (fun x : Space×Space => g a A x.1*g b B x.2/‖x.1-x.2‖) (√(π/a)^3*√(π/b)^3*co (a*b/(a+b)) (‖A-B‖^2)) := by
 refine coul (by positivity) (by unfold g;fun_prop) (by fun_prop) (fun _ => by unfold g;positivity) (fun _ => norm_nonneg _) fun t => ?_
 --> t : ℝ
 --> ⊢ HI (fun x => g a A x.1 * g b B x.2 * rexp (-t ^ 2 * ‖x.1 - x.2‖ ^ 2)) (√(π / a) ^ 3 * √(π / b) ^ 3 * kr (a * b / (a + b)) (‖A - B‖ ^ 2) t)
 have I : Integrable fun x : Space×Space => g a A x.1*g b B x.2*exp (-t^2*‖x.1-x.2‖^2) := ((gi h A).prod (gi k B)).1.mul_bdd (c:=1) (Continuous.aestronglyMeasurable (by fun_prop)) (.of_forall fun x => by simp;/-> x : Space × Space  ⊢ 0 ≤ t ^ 2 * ‖x.1 - x.2‖ ^ 2 -/ positivity)
 refine ⟨I,(integral_prod _ I).trans ?_⟩
 --> ⊢ ∫ (x : Space) (y : Space), g a A (x, y).1 * g b B (x, y).2 * rexp (-t ^ 2 * ‖(x, y).1 - (x, y).2‖ ^ 2) = √(π / a) ^ 3 * √(π / b) ^ 3 * …
 have e (x) : ∫ y,g a A x*g b B y*exp (-t^2*‖x-y‖^2)=√(π/(b+t^2))^3*(g a A x*g (b*t^2/(b+t^2)) B x) :=
  (((go (a:=b) (b:=t^2) (by positivity) B x).mul (g a A x)).to (fun y => by simp only [g,norm_sub_rev x y,mul_assoc]) (by simp only [ov,g,norm_sub_rev B x];ring)).2
 simp only [e];rw [integral_const_mul,(go (by positivity) A B).2,ov,kr]
 --> ⊢ √(π / (b + t ^ 2)) ^ 3 * (√(π / (a + b * t ^ 2 / (b + t ^ 2))) ^ 3 * rexp (-(a * (b * t ^ 2 / (b + t ^ 2)) / (a + b * t ^ 2 / (b + t ^ 2))) * ‖A - B‖ ^ 2)) = √(π / a) ^ 3 * √(π / b) ^ 3 * (√(a * b / (a + b) / (a * b / (a + b) + t ^ 2)) ^ 3 * rexp (-(a * b / (a + b) * t ^ 2 / (a * b / (a + b) + t ^ 2)) * ‖A - B‖ ^ 2))
 simp only [←mul_assoc,←mul_pow];congr 2
 --> ⊢ √(π / (b + t ^ 2)) * … = √(π / a) * √(π / b) * …
 · rw [←sqrt_mul (by positivity),←sqrt_mul (by positivity),←sqrt_mul (by positivity)];congr 1;field_simp;/-> ⊢ b * a + t ^ 2 * (a + b) = (b + t ^ 2) * a + b * t ^ 2 -/ ring
 --> ⊢ … * ‖A - B‖ ^ 2 = … * ‖A - B‖ ^ 2
 · congr 2;field_simp;/-> ⊢ t ^ 2 * (a * b + t ^ 2 * (a + b)) = t ^ 2 * (a * (b + t ^ 2) + b * t ^ 2) -/ ring
lemma two {ι : Type} [Fintype ι] [DecidableEq ι] {i j : ι} (n : i≠j) {f : ι → Space → ℝ} {u : ι → ℝ} {w} (a : ∀ k,HI (f k) (u k)) (b : HI (fun x : Space×Space => f i x.1*f j x.2/‖x.1-x.2‖) w) : HI (fun x : ι → Space => (∏ k,f k (x k))/‖x i-x j‖) (w*∏ k : {k // k≠i ∧ k≠j},u k) := by
 let e : Fin 2 ⊕ {k // k≠i ∧ k≠j} ≃ ι := ⟨Sum.elim ![i,j] (↑),fun k => if h:k=i then .inl 0 else if h':k=j then .inl 1 else .inr ⟨k,h,h'⟩,by
  --> ⊢ Function.LeftInverse (fun k => if h : k = i then Sum.inl 0 else if h' : k = j then Sum.inl 1 else Sum.inr ⟨k, ⋯⟩) (Sum.elim ![i, j] Subtype.val)
  rintro (k|⟨k,h,h'⟩)
  --> k : Fin 2  ⊢ … (Sum.elim ![i, j] Subtype.val (Sum.inl k)) = Sum.inl k
  · fin_cases k <;> simp [n.symm]
  --> k : ι;  h : k ≠ i;  h' : k ≠ j  ⊢ … (Sum.elim ![i, j] Subtype.val (Sum.inr ⟨k, ⋯⟩)) = Sum.inr ⟨k, ⋯⟩
  · simp [h,h'],by intro k;dsimp only;/-> k : ι  ⊢ Sum.elim ![i, j] Subtype.val (if h : k = i then Sum.inl 0 else if h' : k = j then Sum.inl 1 else Sum.inr ⟨k, ⋯⟩) = k -/ split_ifs <;> simp [*]⟩
 refine ((((b.comp (volume_preserving_finTwoArrow Space)).prod (HI.pi fun k : {k // k≠i ∧ k≠j} => a k)).comp (volume_measurePreserving_sumPiEquivProdPi (fun _ => Space))).comp (volume_measurePreserving_piCongrLeft (fun _ => Space) e).symm).to (fun x => ?_) rfl
 --> x : ι → Space  ⊢ (long)
 rw [←e.prod_comp,Fintype.prod_sum_type,Fin.prod_univ_two,div_mul_eq_mul_div];rfl
lemma one {ι : Type} [Fintype ι] [DecidableEq ι] (i : ι) {f : ι → Space → ℝ} {u : ι → ℝ} {h : Space → ℝ} {w} (a : ∀ k,HI (f k) (u k)) (b : HI h w) : HI (fun x : ι → Space => h (x i)*∏ k∈univ.erase i,f k (x k)) (w*∏ k∈univ.erase i,u k) := by
 refine (HI.pi (f:=fun k => if k=i then h else f k) (u:=fun k => if k=i then w else u k) (fun k => by split_ifs;exacts [b,a k])).to (fun x => ?_) ?_
 --> x : ι → Space
 --> ⊢ ∏ i_1, (if i_1 = i then h else f i_1) (x i_1) = h (x i) * ∏ k ∈ univ.erase i, f k (x k)
 all_goals rw [←mul_prod_erase _ _ (mem_univ i),if_pos rfl];congr 1;exact prod_congr rfl fun k h => by rw [if_neg (ne_of_mem_erase h)]
lemma mom1 {a : ℝ} (h : 0<a) (u v : ℝ) : HI (fun x : ℝ => (x+u)*(x+v)*exp (-a*x^2)) ((1/(2*a)+u*v)*√(π/a)) := …  -- left out, as it's proved elsewhere
lemma mom {a : ℝ} (h : 0<a) (A : Space) (k) (u v : ℝ) : HI (fun x : Space => (x k-u)*(x k-v)*g a A x) ((1/(2*a)+(A k-u)*(A k-v))*√(π/a)^3) := …  -- left out, as it's proved elsewhere
abbrev E := Fin 32
abbrev Cfg := E → Space
def vv (i : E) (k : Fin 3) : Cfg := Pi.single i (EuclideanSpace.single k 1)
def Rn (a : ℕ) : Space := WithLp.toLp 2 fun k => R a k
lemma dde (a b) : ‖Rn a-Rn b‖^2=dd a b := by rw [ns,dd,sum_range];/-> ⊢ ∑ k, ((Rn a).ofLp k - (Rn b).ofLp k) ^ 2 = ∑ i, (R a ↑i - R b ↑i) ^ 2 -/ rfl
abbrev Mol := molecule 32 16 nuclei
lemma pot (F : Facts) (x) : Mol.potential x=∑ i,((∑ j∈Iio i,1/‖x i-x j‖)-∑ a∈range 9,Z a/‖x i-Rn a‖)+en := by
 have r (a) : Rn a= !₂[R a 0,R a 1,R a 2] := by ext k;/-> k : Fin 3  ⊢ (Rn a).ofLp k = !₂[R a 0, R a 1, R a 2].ofLp k -/ fin_cases k <;> rfl
 have e : nuclei=[0,1,2,3,4,5,6,7,8].map fun a => (Z a,Rn a) := by
  simp only [List.map,r,R,F.1,nuclei];norm_num
 simp only [Mol,molecule,coulomb,e];congr 1
 --> ⊢ nuclearRepulsion (List.map (fun a => (Z a, Rn a)) [0, 1, 2, 3, 4, 5, 6, 7, 8]) = en
 · simp [en,←dde,nuclearRepulsion,sum_range_succ,add_assoc]
lemma ld {f : Cfg → ℝ} (h : Differentiable ℝ f) {x v d} (H : HasDerivAt (fun t : ℝ => f (x+t•v)) d 0) : fderiv ℝ f x v=d := HasDerivAt.unique ((h x).hasFDerivAt.hasLineDerivAt v) H
lemma nd (x A : Space) (k) : HasDerivAt (fun t : ℝ => ‖x+t•EuclideanSpace.single k 1-A‖^2) (2*(x k-A k)) 0 := …  -- left out, as it's much like another proof
lemma tri (f : E → E → ℝ) (h : ∀ i j,f i j=f j i) : ∑ i,∑ j,f i j=2*(∑ i,∑ j∈Iio i,f i j)+∑ i,f i i := …  -- left out, as it's much like another proof
macro "sc" : tactic => `(tactic| repeat' (with_reducible refine Finset.sum_congr rfl fun _ _ => ?_))
abbrev Pm := Equiv.Perm E
def GG : Finset Pm := @Finset.filter _ (fun s => ∀ i,(s i).val<16 ↔ i.val<16) (Classical.decPred _) (@univ _ (Fintype.ofFinite _))
lemma mG (s : Pm) : s∈GG ↔ ∀ i,(s i).val<16 ↔ i.val<16 := by simp [GG]
attribute [irreducible] GG
def sg (s : Pm) : ℝ := ((Equiv.Perm.sign s:ℤ):ℝ)
lemma sg2 (s) : sg s*sg s=1 := by unfold sg;rcases Int.units_eq_one_or (Equiv.Perm.sign s) with h|h <;> simp [h]
lemma sgs (s) {i j : E} (h : i≠j) : sg (s*Equiv.swap i j)= -sg s := by simp [sg,h]
attribute [irreducible] sg
lemma Gs {s} (h : s∈GG) (i j : E) : s*Equiv.swap i j∈GG ↔ (i.val<16 ↔ j.val<16) := by
 rw [mG] at *;simp only [Equiv.Perm.mul_apply,h]
 --> h : ∀ (i : E), ↑(s i) < 16 ↔ ↑i < 16
 --> ⊢ (∀ (i_1 : E), ↑((Equiv.swap i j) i_1) < 16 ↔ ↑i_1 < 16) ↔ (↑i < 16 ↔ ↑j < 16)
 exact ⟨fun H => by simpa using H j,fun H k => by grind⟩
def dl (i j : E) : ℝ := if i=j then 1 else 0
lemma ag (s t : Pm) (i j) (h : ∀ k,k≠i → k≠j → s k=t k) : t=s ∨ t=s*Equiv.swap i j := by
 obtain ⟨a,ha⟩ := s.surjective (t i)
 --> a : E;  ha : s a = t i
 obtain ⟨b,hb⟩ := s.surjective (t j)
 --> b : E;  hb : s b = t j
 have := t.injective;have := s.injective;have := h a;have := h b
 --> this✝² : Function.Injective ⇑t;  this✝¹ : Function.Injective ⇑s;  this✝ : a ≠ i → a ≠ j → s a = t a
 --> this : b ≠ i → b ≠ j → s b = t b
 by_cases e : a=i
 --> e : a = i
 · left;refine Equiv.ext fun k => ?_;have := h k;/-> k : E;  this : k ≠ i → k ≠ j → s k = t k  ⊢ t k = s k -/ grind
 --> e : ¬a = i
 · right;refine Equiv.ext fun k => ?_;have := h k;rw [Equiv.Perm.mul_apply];/-> k : E;  this : k ≠ i → k ≠ j → s k = t k  ⊢ t k = s ((Equiv.swap i j) k) -/ grind
lemma sqs {f : Pm → Cfg → ℝ} {w : Cfg → ℝ} {u : Pm → Pm → ℝ} {v : Pm → ℝ} (H : ∀ s t,HI (fun x => w x*(f s x*f t x)) (u s t)) (e : ∀ s∈GG,∑ t∈GG,sg s*sg t*u s t=v s) : HI (fun x => w x*(∑ s∈GG,sg s*f s x)^2) (∑ s∈GG,v s) :=
 (HI.sum GG fun s _ => HI.sum GG fun t _ => (H s t).mul (sg s*sg t)).to (fun x => by rw [sq,sum_mul_sum];simp only [mul_sum];sc;ring) (sum_congr rfl e)
lemma c1 (i : E) (w : E → E → ℝ) (s) (h : s∈GG) : ∑ t∈GG,sg s*sg t*(w (s i) (t i)*∏ k∈univ.erase i,dl (s k) (t k))=w (s i) (s i) := by
 rw [sum_eq_single_of_mem s h];/-> ⊢ sg s * sg s * (w (s i) (s i) * ∏ k ∈ univ.erase i, dl (s k) (s k)) = w (s i) (s i) -/ simp [sg2,dl]
 --> ⊢ ∀ b ∈ GG, b ≠ s → sg s * sg b * (w (s i) (b i) * ∏ k ∈ univ.erase i, dl (s k) (b k)) = 0
 intro t _ n;simp only [dl,prod_boole];rw [if_neg];/-> t : Pm;  a✝ : t ∈ GG;  n : t ≠ s  ⊢ sg s * sg t * (w (s i) (t i) * 0) = 0 -/ simp
 --> t : Pm;  a✝ : t ∈ GG;  n : t ≠ s  ⊢ ¬∀ i_1 ∈ univ.erase i, s i_1 = t i_1
 intro H;rcases ag s t i i (fun k a _ => H k (by simp [a])) with e|e
 --> H : ∀ i_1 ∈ univ.erase i, s i_1 = t i_1;  e : t = s  ⊢ False
 · exact n e
 --> H : ∀ i_1 ∈ univ.erase i, s i_1 = t i_1;  e : t = s * Equiv.swap i i  ⊢ False
 · apply n;rw [e,Equiv.swap_self];/-> ⊢ s * Equiv.refl E = s -/ rfl
lemma c2 {i j : E} (n : i≠j) (w : E → E → E → E → ℝ) (s) (h : s∈GG) : ∑ t∈GG,sg s*sg t*(w (s i) (t i) (s j) (t j)*∏ k : {k // k≠i ∧ k≠j},dl (s k) (t k))=w (s i) (s i) (s j) (s j)-if ((s i).val<16 ↔ (s j).val<16) then w (s i) (s j) (s j) (s i) else 0 := by
 have e (t : Pm) : ∏ k : {k // k≠i ∧ k≠j},dl (s k) (t k)=(if t=s then 1 else 0)+(if t=s*Equiv.swap i j then 1 else 0) := by
  by_cases a : t=s
  --> a : t = s
  · simp [a,dl,n]
  --> a : ¬t = s
  rw [if_neg a,zero_add];split_ifs with b
  --> b : t = s * Equiv.swap i j  ⊢ ∏ k, dl (s ↑k) (t ↑k) = 1
  · exact prod_eq_one fun k _ => by simp [b,dl,Equiv.swap_apply_of_ne_of_ne k.2.1 k.2.2]
  --> b : ¬t = s * Equiv.swap i j  ⊢ ∏ k, dl (s ↑k) (t ↑k) = 0
  · simp only [dl,prod_boole];/-> ⊢ (if ∀ i_1 ∈ univ, s ↑i_1 = t ↑i_1 then 1 else 0) = 0 -/ exact if_neg fun H => (ag s t i j fun k c d => H ⟨k,c,d⟩ (mem_univ _)).elim a b
 simp only [e,mul_add,sum_add_distrib,mul_ite,mul_one,mul_zero,sum_ite_eq',h,Gs h,(mG s).1 h,if_true,sgs s n]
 --> ⊢ (sg s * sg s * w (s i) (s i) (s j) (s j) + if ↑i < 16 ↔ ↑j < 16 then sg s * -sg s * w (s i) ((s * Equiv.swap i j) i) (s j) ((s * Equiv.swap i j) j) else 0) = w (s i) (s i) (s j) (s j) - if ↑i < 16 ↔ ↑j < 16 then w (s i) (s j) (s j) (s i) else 0
 split_ifs <;> simp [sg2,sub_eq_add_neg]
def Xn (a : ℕ) : Space := WithLp.toLp 2 fun k => X a k
def bs (p) := g (ex p) (Xn p)
def db (k : Fin 3) (p) (x : Space) := -2*ex p*(x k-X p k)*bs p x
def lc (b : ℕ → Space → ℝ) (i : E) (x) := ∑ p∈range 115,U (i.val%16) p*b p x
def bl (m : ℕ → ℕ → ℝ) (i j : ℕ) := ∑ p∈range 115,∑ q∈range 115,U i p*U j q*m p q
macro "sd" : tactic => `(tactic| repeat' ((with_reducible apply Finset.sum_congr (M:=ℝ) rfl);intro _ _))
def bE (m) (i j : E) := bl m (i.val%16) (j.val%16)
lemma lcm' (b i j x) : lc b i x*lc b j x=bE (fun p q => b p x*b q x) i j := by unfold lc bE bl;rw [sum_mul_sum];sd;/-> x✝¹ : ℕ;  a✝¹ : x✝¹ ∈ range 115;  x✝ : ℕ;  a✝ : x✝ ∈ range 115  ⊢ U (↑i % 16) x✝¹ * b x✝¹ x * (U (↑j % 16) x✝ * b x✝ x) = U (↑i % 16) x✝¹ * U (↑j % 16) x✝ * (fun p q => b p x * b q x) x✝¹ x✝ -/ ring
lemma bI {α : Type} [MeasureSpace α] {f : ℕ → ℕ → α → ℝ} {m : ℕ → ℕ → ℝ} (F : Facts) (h : ∀ p q,0<ex p+ex q → HI (f p q) (m p q)) (i j) : HI (fun x => bE (fun p q => f p q x) i j) (bE m i j) := by
 unfold bE bl
 --> ⊢ HI (fun x => ∑ p ∈ range 115, ∑ q ∈ range 115, U (↑i % 16) p * U (↑j % 16) q * (fun p q => f p q x) p q) (∑ p ∈ range 115, ∑ q ∈ range 115, U (↑i % 16) p * U (↑j % 16) q * m p q)
 exact HI.sum _ fun p a => HI.sum _ fun q b => (h p q (add_pos (F.2.1 p (mem_range.1 a)) (F.2.1 q (mem_range.1 b)))).mul _
lemma xe (a b) : ‖Xn a-Xn b‖^2=xx a b := by rw [ns,xx,sum_range];/-> ⊢ ∑ k, ((Xn a).ofLp k - (Xn b).ofLp k) ^ 2 = ∑ i, (X a ↑i - X b ↑i) ^ 2 -/ rfl
def Pn (p q) := mid (ex p) (ex q) (Xn p) (Xn q)
lemma pe (p q k) : Pn p q k=P p q k := by simp [Pn,mid,Xn,P];/-> ⊢ (ex p + ex q)⁻¹ * (ex p * X p ↑k) + (ex p + ex q)⁻¹ * (ex q * X q ↑k) = (ex p * X p ↑k + ex q * X q ↑k) / (ex p + ex q) -/ ring
def KK (p q) := exp (-(ex p*ex q/(ex p+ex q))*xx p q)
lemma bm {p q} (h : 0<ex p+ex q) (x) : bs p x*bs q x=KK p q*g (ex p+ex q) (Pn p q) x := by unfold bs;rw [gm h,xe];/-> ⊢ rexp (-(ex p * ex q / (ex p + ex q)) * xx p q) * g (ex p + ex q) (mid (ex p) (ex q) (Xn p) (Xn q)) x = KK p q * g (ex p + ex q) (Pn p q) x -/ rfl
lemma Se (p q) : S p q=√(π/(ex p+ex q))^3*KK p q := rfl
lemma Ss (p q) : S p q=S q p := by simp only [S,ov,←xe];/-> ⊢ √(π / (ex p + ex q)) ^ 3 * rexp (-(ex p * ex q / (ex p + ex q)) * ‖Xn p - Xn q‖ ^ 2) = √(π / (ex q + ex p)) ^ 3 * rexp (-(ex q * ex p / (ex q + ex p)) * ‖Xn q - Xn p‖ ^ 2) -/ rw [norm_sub_rev,add_comm,mul_comm (ex p)]
lemma orth (F : Facts) (i j) (a : i<16) (b : j<16) : bl S i j=if i=j then 1 else 0 := by
 let B := fun u v : ℕ → ℝ => ∑ p∈range 115,∑ q∈range 115,u p*v q*S p q
 have sy (u v) : B u v=B v u := by simp only [B];rw [sum_comm];sc;rw [Ss];/-> x✝² : x✝³ ∈ range 115;  x✝ : x✝¹ ∈ range 115  ⊢ u x✝¹ * v x✝³ * S x✝³ x✝¹ = v x✝³ * u x✝¹ * S x✝³ x✝¹ -/ ring
 have li (u v : ℕ → ℝ) (c : ℕ → ℝ) : B (fun p => u p-∑ k∈range 16,c k*C k p) v=B u v-∑ k∈range 16,c k*B (C k) v := by
  simp only [B,sub_mul,sum_sub_distrib,sum_mul,mul_sum,mul_assoc,sum_comm (s:=range 115) (t:=range 16)]
 have o (i) : i<16 → ∀ j< i,B (C i) (C j)=0 := by
  induction i using Nat.strong_induction_on with | _ i ih => ?_
  --> ih : ∀ m < i, m < 16 → ∀ j < m, B (C m) (C j) = 0
  intro a j b
  --> b✝ : j✝ < 16;  a : i < 16;  b : j < i
  have e : C i=fun p => C0 i p-∑ k∈range 16,(if k< i then B (C0 i) (C k)/nn k else 0)*C k p := by
   funext p;rw [C];/-> p : ℕ  ⊢ (C0 i p - ∑ j ∈ range 16, if j < i then ((∑ a ∈ range 115, ∑ b ∈ range 115, C0 i a * C j b * S a b) / ∑ a ∈ range 115, ∑ b ∈ range 115, C j a * C j b * S a b) * C j p else 0) = … -/ simp only [B,nn,ite_mul,zero_mul,dite_eq_ite]
  rw [e,li,sum_eq_single_of_mem j (mem_range.2 (by omega)),if_pos b]
  --> ⊢ B (C0 i) (C j) - B (C0 i) (C j) / nn j * B (C j) (C j) = 0
  · exact sub_eq_zero.2 (div_mul_cancel₀ _ (F.2.2.1 j (by omega)).ne').symm
  --> ⊢ ∀ b ∈ range 16, b ≠ j → (if b < i then B (C0 i) (C b) / nn b else 0) * B (C b) (C j) = 0
  intro k _ n;split_ifs with h
  --> k : ℕ;  a✝ : k ∈ range 16;  n : k ≠ j;  h : k < i  ⊢ B (C0 i) (C k) / nn k * B (C k) (C j) = 0
  · rcases n.lt_or_gt with c|c
    --> c : k < j
    · rw [sy (C k),ih j b (by omega) k c,mul_zero]
    --> c : j < k
    · rw [ih k h (by omega) j c,mul_zero]
  --> k : ℕ;  a✝ : k ∈ range 16;  n : k ≠ j;  h : ¬k < i  ⊢ 0 * B (C k) (C j) = 0
  · simp
 have e : bl S i j=B (C i) (C j)/(√(nn i)*√(nn j)) := by simp only [bl,B,U,sum_div];sd;/-> a✝¹ : x✝¹ ∈ range 115;  a✝ : x✝ ∈ range 115  ⊢ C i x✝¹ / √(nn i) * (C j x✝ / √(nn j)) * S x✝¹ x✝ = C i x✝¹ * C j x✝ * S x✝¹ x✝ / (√(nn i) * √(nn j)) -/ ring
 rw [e];rcases lt_trichotomy i j with h|rfl|h
 --> h : i < j  ⊢ B (C i) (C j) / (√(nn i) * √(nn j)) = if i = j then 1 else 0
 · rw [sy,o j b i h];/-> ⊢ 0 / (√(nn i) * √(nn j)) = if i = j then 1 else 0 -/ simp [h.ne]
 --> b : i < 16;  e : bl S i i = B (C i) (C i) / (√(nn i) * √(nn i))
 --> ⊢ B (C i) (C i) / (√(nn i) * √(nn i)) = if i = i then 1 else 0
 · rw [mul_self_sqrt (F.2.2.1 i a).le,if_pos rfl];/-> ⊢ B (C i) (C i) / nn i = 1 -/ exact div_self (F.2.2.1 i a).ne'
 --> h : j < i  ⊢ B (C i) (C j) / (√(nn i) * √(nn j)) = if i = j then 1 else 0
 · rw [o i a j h];simp [h.ne']
def sp (i j : E) := bE S i j
lemma oS (F : Facts) (i j) : HI (fun x => lc bs i x*lc bs j x) (sp i j) := (bI F (fun p q h => go h (Xn p) (Xn q)) i j).to (fun x => (lcm' bs i j x).symm) (by simp only [xe];/-> ⊢ bE (fun p q => ov (ex p) (ex q) (xx p q)) i j = sp i j -/ rfl)
lemma spe (F : Facts) {s t} (a : s∈GG) (b : t∈GG) (k) : sp (s k) (t k)=dl (s k) (t k) := by
 rw [sp,bE,orth F _ _ (by omega) (by omega),dl];have := (mG s).1 a k;have := (mG t).1 b k
 --> this✝ : ↑(s k) < 16 ↔ ↑k < 16;  this : ↑(t k) < 16 ↔ ↑k < 16
 --> ⊢ (if ↑(s k) % 16 = ↑(t k) % 16 then 1 else 0) = if s k = t k then 1 else 0
 exact if_congr (by rw [Fin.ext_iff];have := (s k).isLt;have := (t k).isLt;grind) rfl rfl
lemma oT (F : Facts) (k i j) : HI (fun x => lc (db k) i x*lc (db k) j x) (bE (fun p q => T p q k) i j) := by
 simp only [lcm'];refine bI F (fun p q h => ?_) i j
 --> p q : ℕ;  h : 0 < ex p + ex q  ⊢ HI (fun x => db k p x * db k q x) (T p q ↑k)
 refine ((mom h (Pn p q) k (X p k) (X q k)).mul (4*ex p*ex q*KK p q)).to (fun x => ?_) (by rw [T,Se,pe];/-> ⊢ 4 * ex p * ex q * KK p q * ((1 / (2 * (ex p + ex q)) + (P p q ↑k - X p ↑k) * (P p q ↑k - X q ↑k)) * √(π / (ex p + ex q)) ^ 3) = 4 * ex p * ex q * (√(π / (ex p + ex q)) ^ 3 * KK p q) * (1 / (2 * (ex p + ex q)) + (P p q ↑k - X p ↑k) * (P p q ↑k - X q ↑k)) -/ ring)
 --> x : Space
 --> ⊢ 4 * ex p * ex q * KK p q * ((x.ofLp k - X p ↑k) * (x.ofLp k - X q ↑k) * g (ex p + ex q) (Pn p q) x) = db k p x * db k q x
 unfold db;/-> ⊢ … = -2 * ex p * (x.ofLp k - X p ↑k) * bs p x * (-2 * ex q * (x.ofLp k - X q ↑k) * bs q x) -/ linear_combination -4*ex p*ex q*(x k-X p k)*(x k-X q k)*bm h x
lemma oV (F : Facts) (a i j) : HI (fun x => lc bs i x*lc bs j x/‖x-Rn a‖) (bE (fun p q => V p q a) i j) := by
 refine (bI F (f:=fun p q x => bs p x*bs q x/‖x-Rn a‖) (fun p q h => ?_) i j).to (fun x => by simp only [lcm',bE,bl,sum_div,←mul_div_assoc]) rfl
 --> p q : ℕ;  h : 0 < ex p + ex q  ⊢ HI (fun x => bs p x * bs q x / ‖x - Rn a‖) (V p q a)
 exact ((gv h (Pn p q) (Rn a)).mul (KK p q)).to (fun x => by rw [bm h];ring) (by simp only [V,Se,ns,pe,sum_range,Rn];/-> ⊢ KK p q * (√(π / (ex p + ex q)) ^ 3 * co (ex p + ex q) (∑ x, (P p q ↑x - R a ↑x) ^ 2)) = √(π / (ex p + ex q)) ^ 3 * KK p q * co (ex p + ex q) (∑ i, (P p q ↑i - R a ↑i) ^ 2) -/ ring)
def W (i j k l) := bE (fun p q => bE (eri p q) k l) i j
lemma oW (F : Facts) (i j k l) : HI (fun x : Space×Space => (lc bs i x.1*lc bs j x.1)*(lc bs k x.2*lc bs l x.2)/‖x.1-x.2‖) (W i j k l) := by
 refine (bI F (fun p q h => bI F (m:=eri p q) (f:=fun a b (x : Space×Space) => (bs p x.1*bs q x.1)*(bs a x.2*bs b x.2)/‖x.1-x.2‖) (fun a b H => ?_) k l) i j).to (fun x => ?_) rfl
 --> p q : ℕ;  h : 0 < ex p + ex q;  a b : ℕ;  H : 0 < ex a + ex b
 --> ⊢ HI (fun x => bs p x.1 * bs q x.1 * (bs a x.2 * bs b x.2) / ‖x.1 - x.2‖) (eri p q a b)
 · exact ((gw h H (Pn p q) (Pn a b)).mul (KK p q*KK a b)).to (fun x => by rw [bm h,bm H];ring) (by simp only [eri,Se,ns,pe,sum_range];/-> ⊢ KK p q * KK a b * (√(π / (ex p + ex q)) ^ 3 * √(π / (ex a + ex b)) ^ 3 * co ((ex p + ex q) * (ex a + ex b) / (ex p + ex q + (ex a + ex b))) (∑ x, (P p q ↑x - P a b ↑x) ^ 2)) = √(π / (ex p + ex q)) ^ 3 * KK p q * (√(π / (ex a + ex b)) ^ 3 * KK a b) * co ((ex p + ex q) * (ex a + ex b) / (ex p + ex q + (ex a + ex b))) (∑ i, (P p q ↑i - P a b ↑i) ^ 2) -/ ring)
 --> x : Space × Space
 --> ⊢ bE (fun p q => bE (fun p_1 q_1 => bs p x.1 * bs q x.1 * (bs p_1 x.2 * bs q_1 x.2) / ‖x.1 - x.2‖) k l) i j = …
 · simp only [lcm',bE,bl,sum_mul];simp only [mul_sum,sum_div];sd;/-> x✝³ : ℕ;  a✝³ : x✝³ ∈ range 115;  x✝² : ℕ;  a✝² : x✝² ∈ range 115;  x✝¹ : ℕ;  a✝¹ : x✝¹ ∈ range 115;  x✝ : ℕ;  a✝ : x✝ ∈ range 115  ⊢ U (↑i % 16) x✝³ * U (↑j % 16) x✝² * (U (↑k % 16) x✝¹ * U (↑l % 16) x✝ * (bs x✝³ x.1 * bs x✝² x.1 * (bs x✝¹ x.2 * bs x✝ x.2) / ‖x.1 - x.2‖)) = U (↑i % 16) x✝³ * U (↑j % 16) x✝² * (bs x✝³ x.1 * bs x✝² x.1) * (U (↑k % 16) x✝¹ * U (↑l % 16) x✝ * (bs x✝¹ x.2 * bs x✝ x.2)) / ‖x.1 - x.2‖ -/ ring
def Ψ (x : Cfg) := ∑ s∈GG,sg s*∏ i,lc bs (s i) (x i)
lemma Ψc : ContDiff ℝ (⊤:ℕ∞) Ψ := by
 refine ContDiff.sum fun s _ => contDiff_const.mul (contDiff_prod fun i _ => ?_);unfold lc bs;/-> s : Pm;  x✝¹ : s ∈ GG;  i : E;  x✝ : i ∈ univ  ⊢ ContDiff ℝ ↑⊤ fun x => ∑ p ∈ range 115, U (↑(s i) % 16) p * g (ex p) (Xn p) (x i) -/ fun_prop
lemma Ψp : Pauli 16 Ψ := by
 intro i j n h x;unfold Ψ;rw [←sum_neg_distrib]
 --> i j : Fin 32;  n : i ≠ j;  h : ↑i < 16 ↔ ↑j < 16;  x : Fin 32 → Space
 --> ⊢ ∑ s ∈ GG, sg s * ∏ i_1, lc bs (s i_1) ((x ∘ ⇑(Equiv.swap i j)) i_1) = ∑ x_1 ∈ GG, -(sg x_1 * ∏ i, lc bs (x_1 i) (x i))
 refine sum_nbij' (·*Equiv.swap i j) (·*Equiv.swap i j) (fun s a => (Gs a i j).2 h) (fun s a => (Gs a i j).2 h) (by simp) (by simp) fun s _ => ?_
 --> s : Pm;  x✝ : s ∈ GG
 --> ⊢ … = -(sg (s * Equiv.swap i j) * ∏ i_1, lc bs ((s * Equiv.swap i j) i_1) (x i_1))
 rw [sgs s n,←Equiv.prod_comp (Equiv.swap i j)];/-> ⊢ sg s * ∏ i_1, lc bs (s ((Equiv.swap i j) i_1)) ((x ∘ ⇑(Equiv.swap i j)) ((Equiv.swap i j) i_1)) = -(-sg s * …) -/ simp
lemma Ψd (x i k) : fderiv ℝ Ψ x (vv i k)=∑ s∈GG,sg s*(lc (db k) (s i) (x i)*∏ j∈univ.erase i,lc bs (s j) (x j)) := by
 refine ld (Ψc.differentiable (by simp)) (HasDerivAt.fun_sum fun s _ => .const_mul _ ?_)
 --> s : Pm;  x✝ : s ∈ GG  ⊢ HasDerivAt (fun t => ∏ i_1, lc bs (s i_1) ((x + t • vv i k) i_1)) … 0
 have e (t : ℝ) : ∏ j,lc bs (s j) ((x+t•vv i k) j)=lc bs (s i) (x i+t•EuclideanSpace.single k 1)*∏ j∈univ.erase i,lc bs (s j) (x j) := by
  rw [←mul_prod_erase _ _ (mem_univ i)];/-> ⊢ lc bs (s i) ((x + t • vv i k) i) * ∏ x_1 ∈ univ.erase i, lc bs (s x_1) ((x + t • vv i k) x_1) = … -/ exact congrArg₂ _ (by simp [vv]) (prod_congr rfl fun j h => by simp [vv,ne_of_mem_erase h])
 simp only [e];refine .mul_const (HasDerivAt.fun_sum fun p _ => .const_mul _ ?_) _
 --> p : ℕ;  x✝ : p ∈ range 115
 --> ⊢ HasDerivAt (fun y => bs p (x i + y • EuclideanSpace.single k 1)) (db k p (x i)) 0
 refine ((nd (x i) (Xn p) k).const_mul (-ex p)).exp.congr_deriv ?_
 --> ⊢ rexp (-ex p * ‖x i + 0 • EuclideanSpace.single k 1 - Xn p‖ ^ 2) * (-ex p * (2 * ((x i).ofLp k - (Xn p).ofLp k))) = db k p (x i)
 simp [db,bs,g,Xn];/-> ⊢ rexp (-(ex p * ‖x i - WithLp.toLp 2 fun k => X p ↑k‖ ^ 2)) * (ex p * (2 * ((x i).ofLp k - X p ↑k))) = 2 * ex p * ((x i).ofLp k - X p ↑k) * rexp (-(ex p * ‖x i - WithLp.toLp 2 fun k => X p ↑k‖ ^ 2)) -/ ring
lemma ΨN (F : Facts) : HI (fun x => Ψ x^2) GG.card := by
 refine (sqs (w:=fun _ => 1) (v:=fun _ => 1) (f:=fun s x => ∏ i,lc bs (s i) (x i)) (fun s t => (HI.pi fun i => oS F (s i) (t i)).to (fun x => by simp [prod_mul_distrib]) rfl) fun s h => ?_).to (fun x => one_mul _) (by simp)
 --> s : Pm;  h : s ∈ GG  ⊢ ∑ t ∈ GG, sg s * sg t * ∏ i, sp (s i) (t i) = 1
 rw [sum_eq_single_of_mem s h];/-> ⊢ sg s * sg s * ∏ i, sp (s i) (s i) = 1 -/ simp [spe F h h,dl,sg2]
 --> ⊢ ∀ b ∈ GG, b ≠ s → sg s * sg b * ∏ i, sp (s i) (b i) = 0
 intro t b n;simp only [spe F h b,dl,prod_boole];rw [if_neg,mul_zero];/-> t : Pm;  b : t ∈ GG;  n : t ≠ s  ⊢ ¬∀ i ∈ univ, s i = t i -/ exact fun H => n (Equiv.ext fun k => (H k (mem_univ _)).symm)
lemma c1' (F : Facts) (i : E) (w : E → E → ℝ) (s) (h : s∈GG) : ∑ t∈GG,sg s*sg t*(w (s i) (t i)*∏ k∈univ.erase i,sp (s k) (t k))=w (s i) (s i) := (sum_congr rfl fun t b => by simp only [spe F h b]).trans (c1 i w s h)
lemma ΨT (F : Facts) (i k) : HI (fun x => 1*fderiv ℝ Ψ x (vv i k)^2) (∑ s∈GG,bE (fun p q => T p q k) (s i) (s i)) := by
 simp only [Ψd];/-> ⊢ HI (fun x => 1 * (∑ s ∈ GG, sg s * (lc (db k) (s i) (x i) * ∏ j ∈ univ.erase i, lc bs (s j) (x j))) ^ 2) … -/ exact sqs (fun s t => (one i (fun j => oS F (s j) (t j)) (oT F k (s i) (t i))).to (fun x => by rw [prod_mul_distrib];ring) rfl) (c1' F i _)
lemma ΨV (F : Facts) (i a) : HI (fun x : Cfg => 1/‖x i-Rn a‖*Ψ x^2) (∑ s∈GG,bE (fun p q => V p q a) (s i) (s i)) :=
 sqs (fun s t => (one i (fun j => oS F (s j) (t j)) (oV F a (s i) (t i))).to (fun x => by rw [←prod_mul_distrib,←mul_prod_erase _ _ (mem_univ i)];ring) rfl) (c1' F i _)
def JK (i j : E) := W i i j j-if (i.val<16 ↔ j.val<16) then W i j j i else 0
lemma ΨW (F : Facts) {i j} (n : i≠j) : HI (fun x : Cfg => 1/‖x i-x j‖*Ψ x^2) (∑ s∈GG,JK (s i) (s j)) :=
 sqs (fun s t => (two n (fun j => oS F (s j) (t j)) (oW F _ _ _ _)).to (fun x => by rw [prod_mul_distrib];ring) rfl) fun s h => (sum_congr rfl fun t b => by simp only [spe F h b]).trans (c2 n W s h)
lemma spl (f : E → ℝ) : ∑ i,f i=∑ i : Fin 16,f (Fin.castAdd 16 i)+∑ i : Fin 16,f (Fin.natAdd 16 i) := Fin.sum_univ_add (a:=16) (b:=16) f
lemma De (p q) : D p q=∑ i : Fin 16,U i p*U i q := sum_range _
lemma cm (f : Fin 16 → ℕ → ℝ) : ∑ i,∑ p∈range 115,f i p=∑ p∈range 115,∑ i,f i p := sum_comm
lemma md (i : Fin 16) : i.val%16=i := by omega
lemma tr1 (m) : ∑ i,bE m i i=2*∑ p∈range 115,∑ q∈range 115,D p q*m p q := by
 simp only [spl,bE,Fin.val_castAdd,Fin.val_natAdd,Nat.add_mod_left,md,bl,cm,De,sum_mul,two_mul]
def ro (p q) := ∑ a∈range 115,∑ b∈range 115,cf p q a b*eri p q a b
lemma tr2 : ∑ i,∑ j,JK i j=2*∑ p∈range 115,∑ q∈range 115,ro p q := by
 have A : ∑ i : Fin 16,∑ j : Fin 16,bl (fun p q => bl (eri p q) j j) i i=∑ p∈range 115,∑ q∈range 115,∑ a∈range 115,∑ b∈range 115,D p q*D a b*eri p q a b := by
  simp only [De,sum_mul_sum];simp only [bl,mul_sum,sum_mul,cm];sc;/-> x✝¹¹ : ℕ;  x✝¹⁰ : x✝¹¹ ∈ range 115;  x✝⁹ : ℕ;  x✝⁸ : x✝⁹ ∈ range 115;  x✝⁷ : ℕ;  x✝⁶ : x✝⁷ ∈ range 115;  x✝⁵ : ℕ;  x✝⁴ : x✝⁵ ∈ range 115;  x✝³ : Fin 16;  x✝² : x✝³ ∈ univ;  x✝¹ : Fin 16;  x✝ : x✝¹ ∈ univ  ⊢ U (↑x✝³) x✝¹¹ * U (↑x✝³) x✝⁹ * (U (↑x✝¹) x✝⁷ * U (↑x✝¹) x✝⁵ * eri x✝¹¹ x✝⁹ x✝⁷ x✝⁵) = U (↑x✝³) x✝¹¹ * U (↑x✝³) x✝⁹ * (U (↑x✝¹) x✝⁷ * U (↑x✝¹) x✝⁵) * eri x✝¹¹ x✝⁹ x✝⁷ x✝⁵ -/ ring
 have B : ∑ i : Fin 16,∑ j : Fin 16,bl (fun p q => bl (eri p q) j i) i j=∑ p∈range 115,∑ q∈range 115,∑ a∈range 115,∑ b∈range 115,D p b*D q a*eri p q a b := by
  simp only [De,sum_mul_sum];simp only [bl,mul_sum,sum_mul,cm];sc;/-> x✝¹¹ : ℕ;  x✝¹⁰ : x✝¹¹ ∈ range 115;  x✝⁹ : ℕ;  x✝⁸ : x✝⁹ ∈ range 115;  x✝⁷ : ℕ;  x✝⁶ : x✝⁷ ∈ range 115;  x✝⁵ : ℕ;  x✝⁴ : x✝⁵ ∈ range 115;  x✝³ : Fin 16;  x✝² : x✝³ ∈ univ;  x✝¹ : Fin 16;  x✝ : x✝¹ ∈ univ  ⊢ U (↑x✝³) x✝¹¹ * U (↑x✝¹) x✝⁹ * (U (↑x✝¹) x✝⁷ * U (↑x✝³) x✝⁵ * eri x✝¹¹ x✝⁹ x✝⁷ x✝⁵) = U (↑x✝³) x✝¹¹ * U (↑x✝³) x✝⁵ * (U (↑x✝¹) x✝⁹ * U (↑x✝¹) x✝⁷) * eri x✝¹¹ x✝⁹ x✝⁷ x✝⁵ -/ ring
 have z (x : Fin 16) : ¬16≤x.val := by omega
 simp [z,spl,JK,W,bE,md,sum_add_distrib,A,B,ro,cf,sub_mul,two_mul,add_mul];ring
lemma fold' (s : Finset ℕ) (c e : ℕ → ℕ → ℝ) (h : ∀ a b,e a b=e b a) : ∑ a∈s,∑ b∈s,(if b≤a then (c a b+if b<a then c b a else 0)*e a b else 0)=∑ a∈s,∑ b∈s,c a b*e a b := by
 trans (∑ a∈s,∑ b∈s,if b≤a then c a b*e a b else 0)+∑ a∈s,∑ b∈s,if b<a then c b a*e b a else 0
 --> ⊢ … = (∑ a ∈ s, ∑ b ∈ s, if b ≤ a then c a b * e a b else 0) + ∑ a ∈ s, ∑ b ∈ s, if b < a then c b a * e b a else 0
 · simp only [←sum_add_distrib];sc;/-> x✝³ : ℕ;  x✝² : x✝³ ∈ s;  x✝¹ : ℕ;  x✝ : x✝¹ ∈ s  ⊢ (if x✝¹ ≤ x✝³ then (c x✝³ x✝¹ + if x✝¹ < x✝³ then c x✝¹ x✝³ else 0) * e x✝³ x✝¹ else 0) = (if x✝¹ ≤ x✝³ then c x✝³ x✝¹ * e x✝³ x✝¹ else 0) + if x✝¹ < x✝³ then c x✝¹ x✝³ * e x✝¹ x✝³ else 0 -/ grind
 --> ⊢ ((∑ a ∈ s, ∑ b ∈ s, if b ≤ a then c a b * e a b else 0) + ∑ a ∈ s, ∑ b ∈ s, if b < a then c b a * e b a else 0) = ∑ a ∈ s, ∑ b ∈ s, c a b * e a b
 · rw [sum_comm (f:=fun a b => if b<a then _ else _)];simp only [←sum_add_distrib];sc;/-> x✝³ : ℕ;  x✝² : x✝³ ∈ s;  x✝¹ : ℕ;  x✝ : x✝¹ ∈ s  ⊢ ((if x✝¹ ≤ x✝³ then c x✝³ x✝¹ * e x✝³ x✝¹ else 0) + if x✝³ < x✝¹ then c x✝³ x✝¹ * e x✝³ x✝¹ else 0) = c x✝³ x✝¹ * e x✝³ x✝¹ -/ grind
lemma ers (p q a b) : eri p q a b=eri p q b a ∧ eri p q a b=eri q p a b := by
 have h (p q k) : P p q k=P q p k := by unfold P;/-> ⊢ (ex p * X p k + ex q * X q k) / (ex p + ex q) = (ex q * X q k + ex p * X p k) / (ex q + ex p) -/ ring
 simp only [eri,h b a,h q p,Ss b a,Ss q p,add_comm (ex b) (ex a),add_comm (ex q) (ex p),and_self]
lemma rows : ∑ p∈range 115,∑ q∈range 115,(if q≤p then (if q<p then 2*row p q else row p q) else 0)=∑ p∈range 115,∑ q∈range 115,ro p q := by
 have z (p q) : (if q<p then 2*row p q else row p q)=row p q+if q<p then row p q else 0 := by split_ifs <;> ring
 simp only [z]
 --> ⊢ (∑ x ∈ range 115, ∑ x_1 ∈ range 115, if x_1 ≤ x then row x x_1 + if x_1 < x then row x x_1 else 0 else 0) = …
 have e (p q) : row p q=ro p q := fold' _ _ _ fun a b => (ers p q a b).1
 have := fold' (range 115) (fun _ _ => 1) ro fun p q => by
  --> p q : ℕ  ⊢ ro p q = ro q p
  have d (p q) : D p q=D q p := by simp only [D,mul_comm]
  unfold ro;rw [sum_comm];refine sum_congr rfl fun a _ => sum_congr rfl fun b _ => ?_
  --> a : ℕ;  x✝¹ : a ∈ range 115;  b : ℕ;  x✝ : b ∈ range 115
  --> ⊢ cf p q b a * eri p q b a = cf q p a b * eri q p a b
  rw [(ers p q b a).1,(ers p q a b).2,cf,cf,d p q,d b a];/-> ⊢ (2 * (D q p * D a b) - D p a * D q b) * eri q p a b = (2 * (D q p * D a b) - D q b * D p a) * eri q p a b -/ ring
 --> this : (∑ a ∈ range 115, ∑ b ∈ range 115, if b ≤ a then (1 + if b < a then 1 else 0) * ro a b else 0) = ∑ a ∈ range 115, ∑ b ∈ range 115, 1 * ro a b
 simpa only [e,add_mul,ite_mul,one_mul,zero_mul] using this
lemma ΨE (F : Facts) : ∃ a b,HI (kinetic Mol.mass Ψ) a ∧ HI (fun x => Mol.potential x*Ψ x^2) b ∧ a+b< -207.6686*GG.card := by
 refine ⟨_,_,(HI.sum univ fun k _ => (HI.sum univ fun i _ => ΨT F i k).mul (1/2)).to (fun x => ?_) rfl,
 (((HI.sum univ fun i _ => HI.sum (Iio i) fun j h => ΨW F (mem_Iio.1 h).ne').sub (HI.sum (range 9) fun a _ => (HI.sum univ fun i _ => ΨV F i a).mul (Z a))).add ((ΨN F).mul en)).to (fun x => ?_) rfl,?_⟩
 --> x : Cfg  ⊢ ∑ i, 1 / 2 * ∑ i_1, 1 * (fderiv ℝ Ψ x) (vv i_1 i) ^ 2 = kinetic Mol.mass Ψ x
 · simp only [kinetic,Mol,molecule,vv,mul_sum];rw [sum_comm];sc;/-> x✝³ : E;  x✝² : x✝³ ∈ univ;  x✝¹ : Fin 3;  x✝ : x✝¹ ∈ univ  ⊢ 1 / 2 * (1 * (fderiv ℝ Ψ x) (Pi.single x✝³ (EuclideanSpace.single x✝¹ 1)) ^ 2) = (fderiv ℝ Ψ x) (Pi.single x✝³ (EuclideanSpace.single x✝¹ 1)) ^ 2 / (2 * 1) -/ ring
 --> x : Cfg
 --> ⊢ ∑ i, ∑ i_1 < i, 1 / ‖x i - x i_1‖ * Ψ x ^ 2 - ∑ i ∈ range 9, Z i * ∑ i_1, 1 / ‖x i_1 - Rn i‖ * Ψ x ^ 2 + en * Ψ x ^ 2 = Mol.potential x * Ψ x ^ 2
 · rw [pot F];simp only [add_mul,sum_mul,sub_mul,sum_sub_distrib,mul_sum];rw [sum_comm (s:=range 9)];/-> ⊢ … - ∑ y, ∑ x_1 ∈ range 9, Z x_1 * (1 / ‖x y - Rn x_1‖ * Ψ x ^ 2) + en * Ψ x ^ 2 = ∑ x_1, ∑ i < x_1, 1 / ‖x x_1 - x i‖ * Ψ x ^ 2 - ∑ x_1, ∑ i ∈ range 9, Z i / ‖x x_1 - Rn i‖ * Ψ x ^ 2 + en * Ψ x ^ 2 -/ simp only [div_eq_mul_inv,one_mul,mul_assoc]
 --> ⊢ ∑ i, 1 / 2 * ∑ i_1, ∑ s ∈ GG, bE (fun p q => T p q ↑i) (s i_1) (s i_1) + (∑ i, ∑ i_1 < i, ∑ s ∈ GG, JK (s i) (s i_1) - ∑ i ∈ range 9, Z i * ∑ i_1, ∑ s ∈ GG, bE (fun p q => V p q i) (s i_1) (s i_1) + en * ↑(#GG)) < -207.6686 * ↑(#GG)
 have A (m) : ∑ i,∑ s∈GG,bE m (s i) (s i)=GG.card*∑ i,bE m i i := by
  rw [sum_comm,sum_congr rfl fun (s : Pm) _ => Equiv.sum_comp s fun i => bE m i i];/-> ⊢ ∑ s ∈ GG, ∑ i, bE m i i = ↑(#GG) * ∑ i, bE m i i -/ simp
 have B := tri (fun i j => ∑ s∈GG,JK (s i) (s j)) fun i j => by
  --> i j : E  ⊢ ∑ s ∈ GG, JK (s i) (s j) = ∑ s ∈ GG, JK (s j) (s i)
  by_cases n : i=j
  --> n : i = j
  · rw [n]
  --> n : ¬i = j
  rw [←(ΨW F n).2,←(ΨW F (Ne.symm n)).2];/-> ⊢ ∫ (x : Cfg), (fun x => 1 / ‖x i - x j‖ * Ψ x ^ 2) x = ∫ (x : Cfg), (fun x => 1 / ‖x j - x i‖ * Ψ x ^ 2) x -/ simp only [norm_sub_rev]
 --> B : ∑ i, ∑ j, ∑ s ∈ GG, JK (s i) (s j) = 2 * ∑ i, ∑ j < i, ∑ s ∈ GG, JK (s i) (s j) + ∑ i, ∑ s ∈ GG, JK (s i) (s i)
 have z (i) : JK i i=0 := by simp [JK]
 have e (s : Pm) : ∑ i,∑ j,JK (s i) (s j)=∑ i,∑ j,JK i j := Fintype.sum_equiv s _ _ fun i => Equiv.sum_comp s _
 conv_lhs at B => simp only [sum_comm (t:=GG),e,tr2,sum_const,nsmul_eq_mul]
 --> B : ↑(#GG) * (2 * ∑ p ∈ range 115, ∑ q ∈ range 115, ro p q) = …
 simp only [z,sum_const_zero] at B
 --> B : ↑(#GG) * (2 * ∑ p ∈ range 115, ∑ q ∈ range 115, ro p q) = 2 * ∑ i, ∑ j < i, ∑ s ∈ GG, JK (s i) (s j) + 0
 have H := F.2.2.2.2.2.2.2.2.2.2.2.2.2.2.1
 --> H : (∑ k ∈ range 3, ∑ p ∈ range 115, ∑ q ∈ range 115, D p q * T p q k - 2 * ∑ a ∈ range 9, Z a * ∑ p ∈ range 115, ∑ q ∈ range 115, D p q * V p q a + ∑ p ∈ range 115, ∑ q ∈ range 115, if q ≤ p then if q < p then 2 * row p q else row p q else 0) + en < -207.6686
 rw [rows,sum_range (n:=3)] at H
 --> H : ∑ i, ∑ p ∈ range 115, ∑ q ∈ range 115, D p q * T p q ↑i - … + ∑ p ∈ range 115, ∑ q ∈ range 115, ro p q + en < -207.6686
 have c : (0:ℝ)<GG.card := Nat.cast_pos.2 (card_pos.2 ⟨1,by simp [mG]⟩)
 simp only [A,tr1,mul_left_comm (Z _),←mul_sum]
 --> ⊢ 1 / 2 * (↑(#GG) * (2 * ∑ i, ∑ p ∈ range 115, ∑ q ∈ range 115, D p q * T p q ↑i)) + (… - ↑(#GG) * (2 * ∑ i ∈ range 9, Z i * ∑ p ∈ range 115, ∑ q ∈ range 115, D p q * V p q i) + en * ↑(#GG)) < -207.6686 * ↑(#GG)
 linarith [mul_lt_mul_of_pos_left H c]
lemma cut {b f : Cfg → ℝ} (c : Continuous b) (s : HasCompactSupport b) {v} (h : HI f v) : ∃ u : ℝ → ℝ,Continuous u ∧ u 0=b 0*v ∧ ∀ t,HI (fun x => b (t•x)*f x) (u t) := by
 obtain ⟨K,k⟩ := s.exists_bound_of_continuous c
 --> K : ℝ;  k : ∀ (x : Cfg), ‖b x‖ ≤ K
 have I (t : ℝ) : Integrable fun x => b (t•x)*f x := h.1.bdd_mul (Continuous.aestronglyMeasurable (by fun_prop)) (.of_forall fun x => k _)
 refine ⟨_,?_,?_,fun t => hi (I t)⟩
 --> ⊢ Continuous fun t => ∫ (x : Cfg), b (t • x) * f x
 · exact continuous_of_dominated (fun t => (I t).1) (fun t => .of_forall fun x => by rw [norm_mul];gcongr;exact k _) (h.1.norm.const_mul K) (.of_forall fun x => by fun_prop)
 --> ⊢ ∫ (x : Cfg), b (0 • x) * f x = b 0 * v
 · simp [integral_const_mul,h.2]
lemma upper (F : Facts) : ∃ ψ,Mol.IsState ψ ∧ Mol.energy ψ< -207.6686 := by
 obtain ⟨a,b,A,B,H⟩ := ΨE F
 --> a b : ℝ;  A : HI (kinetic Mol.mass Ψ) a;  B : HI (fun x => Mol.potential x * Ψ x ^ 2) b
 --> H : a + b < -207.6686 * ↑(#GG)
 obtain ⟨χ,c,s,z,sy⟩ : ∃ χ : Cfg → ℝ,ContDiff ℝ (⊤:ℕ∞) χ ∧ HasCompactSupport χ ∧ χ 0=1 ∧ ∀ (x : Cfg) (s : Pm),χ (x∘s)=χ x := by
  let χ : ContDiffBump (0:Space) := ⟨1,2,one_pos,one_lt_two⟩
  refine ⟨fun x => ∏ i,χ (x i),contDiff_prod fun i _ => χ.contDiff.comp (by fun_prop),?_,prod_eq_one fun i _ => χ.one_of_mem_closedBall (by simp [χ]),fun x s => Equiv.prod_comp s fun i => χ (x i)⟩
  --> ⊢ HasCompactSupport fun x => ∏ i, ↑χ (x i)
  refine .intro (isCompact_univ_pi fun _ => χ.hasCompactSupport) fun x h => ?_
  --> x : Cfg;  h : x ∉ Set.univ.pi fun x => tsupport ↑χ  ⊢ ∏ i, ↑χ (x i) = 0
  obtain ⟨i,h⟩ := not_forall.1 (mt Set.mem_univ_pi.2 h)
  --> i : E;  h : x i ∉ tsupport ↑χ
  exact prod_eq_zero (mem_univ i) (image_eq_zero_of_notMem_tsupport h)
 have cc := c.continuous
 --> cc : Continuous χ
 have dc {f : Cfg → ℝ} (h : ContDiff ℝ (⊤:ℕ∞) f) (v) : Continuous fun x => fderiv ℝ f x v := (h.continuous_fderiv (by simp)).clm_apply continuous_const
 obtain ⟨n,nc,n0,N⟩ := cut (cc.mul cc) s.mul_right (ΨN F)
 --> n : ℝ → ℝ;  nc : Continuous n;  n0 : n 0 = (χ * χ) 0 * ↑(#GG)
 --> N : ∀ (t : ℝ), HI (fun x => (χ * χ) (t • x) * Ψ x ^ 2) (n t)
 obtain ⟨u,uc,u0,U⟩ := cut (cc.mul cc) s.mul_right (A.add B)
 --> u : ℝ → ℝ;  uc : Continuous u;  u0 : u 0 = (χ * χ) 0 * (a + b)
 --> U : ∀ (t : ℝ), HI (fun x => (χ * χ) (t • x) * (kinetic Mol.mass Ψ x + Mol.potential x * Ψ x ^ 2)) (u t)
 have I (i k) := ((memLp_two_iff_integrable_sq Ψc.continuous.aestronglyMeasurable).2 (ΨN F).1).integrable_mul ((memLp_two_iff_integrable_sq (dc Ψc (vv i k)).aestronglyMeasurable).2 (by simpa using (ΨT F i k).1))
 --> I : ∀ (i : E) (k : Fin 3), Integrable (Ψ * fun x => (fderiv ℝ Ψ x) (vv i k)) volume
 choose v vc _ V using fun i k => cut (cc.mul (dc c (vv i k))) s.mul_right (hi (I i k))
 --> v : E → Fin 3 → ℝ → ℝ;  vc : ∀ (i : E) (k : Fin 3), Continuous (v i k)
 --> h✝ : ∀ (i : E) (k : Fin 3), v i k 0 = (χ * fun x => (fderiv ℝ χ x) (vv i k)) 0 * ∫ (x : Cfg), (Ψ * fun x => (fderiv ℝ Ψ x) (vv i k)) x
 --> V : ∀ (i : E) (k : Fin 3) (t : ℝ), HI (fun x => (χ * fun x => (fderiv ℝ χ x) (vv i k)) (t • x) * (Ψ * fun x => (fderiv ℝ Ψ x) (vv i k)) x) (v i k t)
 choose w wc _ W using fun i k => cut ((dc c (vv i k)).mul (dc c (vv i k))) (s.fderiv_apply ℝ _).mul_right (ΨN F)
 --> w : E → Fin 3 → ℝ → ℝ;  wc : ∀ (i : E) (k : Fin 3), Continuous (w i k)
 --> h✝ : ∀ (i : E) (k : Fin 3), w i k 0 = ((fun x => (fderiv ℝ χ x) (vv i k)) * fun x => (fderiv ℝ χ x) (vv i k)) 0 * ↑(#GG)
 --> W : ∀ (i : E) (k : Fin 3) (t : ℝ), HI (fun x => ((fun x => (fderiv ℝ χ x) (vv i k)) * fun x => (fderiv ℝ χ x) (vv i k)) (t • x) * Ψ x ^ 2) (w i k t)
 let e := fun t => u t+∑ i,∑ k,(t*v i k t+t^2/2*w i k t)
 have ec : Continuous e := by fun_prop
 have p : 0<n 0 := by simp [n0,z];/-> ⊢ GG.Nonempty -/ exact ⟨1,by simp [mG]⟩
 have q : e 0< -207.6686*n 0 := by simpa [e,u0,n0,z] using H
 obtain ⟨t,⟨p,q⟩,t0⟩ := ((((continuousAt_const.eventually_lt nc.continuousAt p).and (ec.continuousAt.eventually_lt (g:=fun t => -207.6686*n t) (by fun_prop) q)).filter_mono (nhdsWithin_le_nhds (s:={0}ᶜ))).and self_mem_nhdsWithin).exists
 --> t : ℝ;  t0 : t ∉ {0};  p : 0 < n t;  q : e t < -207.6686 * n t
 obtain ⟨r,hr⟩ : ∃ r : ℝ,r^2=(n t)⁻¹ := ⟨_,sq_sqrt (by positivity)⟩
 have C : ContDiff ℝ (⊤:ℕ∞) fun x => r*(χ (t•x)*Ψ x) := by have := Ψc;/-> this : ContDiff ℝ (↑⊤) Ψ -/ fun_prop
 refine ⟨_,⟨C,(s.comp_smul t0).mul_right.mul_left,?_,(((N t).mul (r^2)).to (fun x => by simp only [Pi.mul_apply];ring) (by rw [hr];field_simp)).2⟩,?_⟩
 --> ⊢ Mol.Allowed fun x => r * (χ (t • x) * Ψ x)
 · intro i j n h x;dsimp only;rw [Ψp i j n h,show χ (t•x∘Equiv.swap i j)=χ (t•x) from sy (t•x) _];/-> nc : Continuous n✝;  n0 : n✝ 0 = (χ * χ) 0 * ↑(#GG);  N : ∀ (t : ℝ), HI (fun x => (χ * χ) (t • x) * Ψ x ^ 2) (n✝ t);  p✝ : 0 < n✝ 0;  q✝ : e 0 < -207.6686 * n✝ 0;  p : 0 < n✝ t;  q : e t < -207.6686 * n✝ t;  hr : r ^ 2 = (n✝ t)⁻¹;  i j : Fin 32;  n : i ≠ j;  h : ↑i < 16 ↔ ↑j < 16;  x : Fin 32 → Space  ⊢ r * (χ (t • x) * -Ψ x) = -(r * (χ (t • x) * Ψ x)) -/ ring
 --> ⊢ (Mol.energy fun x => r * (χ (t • x) * Ψ x)) < -207.6686
 have d (x v) : fderiv ℝ (fun x => r*(χ (t•x)*Ψ x)) x v=r*(χ (t•x)*fderiv ℝ Ψ x v+Ψ x*(t*fderiv ℝ χ (t•x) v)) := by
  have : HasFDerivAt (fun x => r*(χ (t•x)*Ψ x)) _ x := (((c.differentiable (by simp) _).hasFDerivAt.comp x ((hasFDerivAt_id (𝕜:=ℝ) x).const_smul t)).mul (Ψc.differentiable (by simp) x).hasFDerivAt).const_mul r
  --> this : HasFDerivAt (fun x => r * (χ (t • x) * Ψ x)) (r • ((χ ∘ (t • id)) x • fderiv ℝ Ψ x + Ψ x • fderiv ℝ χ ((t • id) x) ∘SL (t • ContinuousLinearMap.id ℝ Cfg))) x
  rw [this.fderiv];/-> ⊢ (r • ((χ ∘ (t • id)) x • fderiv ℝ Ψ x + Ψ x • fderiv ℝ χ ((t • id) x) ∘SL (t • ContinuousLinearMap.id ℝ Cfg))) v = … -/ simp [mul_add]
 refine lt_of_eq_of_lt (b:=r^2*e t) (HI.to (((U t).add (HI.sum univ fun i _ => HI.sum univ fun k _ => ((V i k t).mul t).add ((W i k t).mul (t^2/2)))).mul (r^2)) (fun x => ?_) rfl).2 (by rw [hr,inv_mul_lt_iff₀ p];/-> ⊢ e t < n t * -207.6686 -/ linarith)
 --> x : Cfg
 --> ⊢ r ^ 2 * ((χ * χ) (t • x) * (kinetic Mol.mass Ψ x + Mol.potential x * Ψ x ^ 2) + ∑ i, ∑ i_1, (t * ((χ * fun x => (fderiv ℝ χ x) (vv i i_1)) (t • x) * (Ψ * fun x => (fderiv ℝ Ψ x) (vv i i_1)) x) + t ^ 2 / 2 * (((fun x => (fderiv ℝ χ x) (vv i i_1)) * fun x => (fderiv ℝ χ x) (vv i i_1)) (t • x) * Ψ x ^ 2))) = kinetic Mol.mass (fun x => r * (χ (t • x) * Ψ x)) x + Mol.potential x * (fun x => r * (χ (t • x) * Ψ x)) x ^ 2
 simp only [kinetic,d,Pi.mul_apply,show ∀ i,Mol.mass i=1 from fun _ => rfl,vv]
 rw [mul_add (χ _*_),add_right_comm,mul_add (r^2)];refine congrArg₂ _ ?_ (by ring)
 simp only [mul_sum,←sum_add_distrib];sd;/-> x✝¹ : Fin 32;  a✝¹ : x✝¹ ∈ univ;  x✝ : Fin 3;  a✝ : x✝ ∈ univ  ⊢ (long) -/ ring
lemma dom {f d : Cfg → ℝ} (c : Continuous f) (s : HasCompactSupport f) (I : Integrable fun x : Cfg => (∏ k,g 1 0 (x k))/d x) : Integrable fun x => f x/d x := by
 have p (x : Cfg) : ∏ k,g 1 0 (x k)≠0 := (prod_pos fun _ _ => exp_pos _).ne'
 have C : Continuous fun x : Cfg => f x*(∏ k,g 1 0 (x k))⁻¹ := c.mul (.inv₀ (by unfold g;fun_prop) p)
 obtain ⟨K,k⟩ := C.bounded_above_of_compact_support s.mul_right
 --> K : ℝ;  k : ∀ (x : Cfg), ‖f x * (∏ k, g 1 0 (x k))⁻¹‖ ≤ K
 exact (I.bdd_mul C.aestronglyMeasurable (.of_forall k)).congr (.of_forall fun x => by have := p x;dsimp only;/-> x : Cfg;  this : ∏ k, g 1 0 (x k) ≠ 0  ⊢ f x * (∏ k, g 1 0 (x k))⁻¹ * ((∏ k, g 1 0 (x k)) / d x) = f x / d x -/ field_simp)
lemma iV {f : Cfg → ℝ} (c : Continuous f) (s : HasCompactSupport f) (i A) : Integrable fun x => f x/‖x i-A‖ := dom c s ((one i (fun _ => gi one_pos 0) (gv one_pos 0 A)).to (fun x => by rw [←mul_prod_erase _ _ (mem_univ i)];ring) rfl).1
lemma m2 (x : ℝ) : HasDerivAt (fun x : ℝ => max 0 x^2) (2*max 0 x) x := …  -- left out, as it's much like another proof
lemma hhd (a x) : HasDerivAt (hh a) (-hd a x) x := by
 rw [hd,←sum_neg_distrib];/-> ⊢ HasDerivAt (hh a) (∑ x_1 ∈ range 24, -(hc a x_1 * (2 * max 0 (ht a x_1 - x)))) x -/ exact HasDerivAt.fun_sum fun j _ => (((m2 _).comp x ((hasDerivAt_id' x).const_sub (ht a j))).const_mul (hc a j)).congr_deriv (by ring)
@[fun_prop] lemma hhD (a) : Differentiable ℝ (hh a) := fun x => (hhd a x).differentiableAt
@[fun_prop] lemma hhC (a) : Continuous (hh a) := (hhD a).continuous
@[fun_prop] lemma hdC (a) : Continuous (hd a) := by unfold hd;/-> ⊢ Continuous fun x => ∑ j ∈ range 24, hc a j * (2 * max 0 (ht a j - x)) -/ fun_prop
lemma rr0 (i) : 0≤rr i := by unfold rr;positivity
lemma hm (F : Facts) {a} (h : a<9) {x y} (l : x≤y) : 0≤hh a y ∧ 0≤hd a y ∧ hh a y≤hh a x ∧ hd a y≤hd a x := by
 refine ⟨sum_nonneg ?_,sum_nonneg ?_,sum_le_sum ?_,sum_le_sum ?_⟩ <;> intro j k <;> have := (F.2.2.2.2.1 a h j (mem_range.1 k)).1
 --> j : ℕ;  k : j ∈ range 24;  this : 0 ≤ hc a j  ⊢ 0 ≤ hc a j * max 0 (ht a j - y) ^ 2
 positivity;positivity;gcongr;/-> j : ℕ;  k : j ∈ range 24;  this : 0 ≤ hc a j  ⊢ hc a j * (2 * max 0 (ht a j - y)) ≤ hc a j * (2 * max 0 (ht a j - x)) -/ gcongr
lemma geo (F : Facts) {a b} (h : a<9) (k : b<9) (n : a≠b) (x) : rr (L a)+rr (L b)≤rr (DI a b) ∧ rr (DI a b)≤‖x-Rn a‖+‖x-Rn b‖ := by
 obtain ⟨p,q⟩ := (F.2.2.2.2.2.2.1 a h b k).resolve_left n
 --> p : L a + L b ≤ DI a b;  q : rr (DI a b) ^ 2 ≤ dd a b
 constructor
 --> ⊢ rr (L a) + rr (L b) ≤ rr (DI a b)
 · unfold rr;rify at p;/-> p : ↑(L a) + ↑(L b) ≤ ↑(DI a b)  ⊢ ↑(L a) / 2000 + ↑(L b) / 2000 ≤ ↑(DI a b) / 2000 -/ linarith
 --> ⊢ rr (DI a b) ≤ ‖x - Rn a‖ + ‖x - Rn b‖
 rw [←dde] at q;/-> q : rr (DI a b) ^ 2 ≤ ‖Rn a - Rn b‖ ^ 2 -/ exact (le_of_sq_le_sq q (norm_nonneg _)).trans (by simpa only [dist_eq_norm] using dist_triangle_left (Rn a) (Rn b) x)
lemma dis (F : Facts) {a b} (h : a<9) (k : b<9) (n : a≠b) (x) : hh a (‖x-Rn a‖^2)=0 ∨ hh b (‖x-Rn b‖^2)=0 := by
 have z {a} (h : a<9) {r} (l : rr (L a)≤r) : hh a (r^2)=0 := sum_eq_zero fun j k => by
  --> h✝ : a✝ < 9;  n : a✝ ≠ b;  r : ℝ;  l : rr (L a) ≤ r;  j : ℕ;  k : j ∈ range 24
  --> ⊢ hc a j * max 0 (ht a j - r ^ 2) ^ 2 = 0
  have := (F.2.2.2.2.1 a h j (mem_range.1 k)).2
  --> this : ht a j ≤ rr (L a) ^ 2
  rw [max_eq_left (by nlinarith [rr0 (L a)])];/-> ⊢ hc a j * 0 ^ 2 = 0 -/ simp
 have := geo F h k n x
 --> this : rr (L a) + rr (L b) ≤ rr (DI a b) ∧ rr (DI a b) ≤ ‖x - Rn a‖ + ‖x - Rn b‖
 by_cases l : rr (L a)≤‖x-Rn a‖
 --> l : rr (L a) ≤ ‖x - Rn a‖
 exacts [.inl (z h l),.inr (z k (by linarith))]
def fl (e : ℝ) (a) (k : Fin 3) (x : Space) := (x k-Rn a k)*hh a (‖x-Rn a‖^2)/√(‖x-Rn a‖^2+e)
def df (e : ℝ) (a) (k : Fin 3) (x : Space) := hh a (‖x-Rn a‖^2)/√(‖x-Rn a‖^2+e)-(x k-Rn a k)^2*(2*hd a (‖x-Rn a‖^2)/√(‖x-Rn a‖^2+e)+hh a (‖x-Rn a‖^2)/√(‖x-Rn a‖^2+e)^3)
def le' (e : ℝ) (a) (r : ℝ) := (hh a (r^2)-r^2*hd a (r^2))/√(r^2+e)-hh a (r^2)^2/2
lemma flb (F : Facts) {e} (p : 0<e) (x) : ∑ a∈range 9,le' e a ‖x-Rn a‖≤∑ k,((∑ a∈range 9,df e a k x)-(∑ a∈range 9,fl e a k x)^2)/2 := by
 have q (k) : (∑ a∈range 9,fl e a k x)^2=∑ a∈range 9,fl e a k x^2 := by
  rw [sq,sum_mul_sum];refine sum_congr rfl fun a h => ?_
  --> a : ℕ;  h : a ∈ range 9  ⊢ ∑ j ∈ range 9, fl e a k x * fl e j k x = fl e a k x ^ 2
  rw [sum_eq_single_of_mem a h,sq];intro b k n
  --> b : ℕ;  k : b ∈ range 9;  n : b ≠ a  ⊢ fl e a k✝ x * fl e b k✝ x = 0
  rcases dis F (mem_range.1 k) (mem_range.1 h) n x with z|z <;> simp [fl,z]
 simp only [q,←sum_sub_distrib,sum_div];rw [sum_comm];refine sum_le_sum fun a h => ?_
 --> a : ℕ;  h : a ∈ range 9  ⊢ le' e a ‖x - Rn a‖ ≤ ∑ x_1, (df e a x_1 x - fl e a x_1 x ^ 2) / 2
 simp only [le',df,fl,div_pow,mul_pow,←sum_div,sum_sub_distrib,←sum_mul,←ns,sum_const,card_univ,Fintype.card_fin,nsmul_eq_mul]
 --> ⊢ (hh a (‖x - Rn a‖ ^ 2) - ‖x - Rn a‖ ^ 2 * hd a (‖x - Rn a‖ ^ 2)) / √(‖x - Rn a‖ ^ 2 + e) - hh a (‖x - Rn a‖ ^ 2) ^ 2 / 2 ≤ (↑3 * hh a (‖x - Rn a‖ ^ 2) / √(‖x - Rn a‖ ^ 2 + e) - ‖x - Rn a‖ ^ 2 * (2 * hd a (‖x - Rn a‖ ^ 2) / √(‖x - Rn a‖ ^ 2 + e) + hh a (‖x - Rn a‖ ^ 2) / √(‖x - Rn a‖ ^ 2 + e) ^ 3) - ‖x - Rn a‖ ^ 2 * hh a (‖x - Rn a‖ ^ 2) ^ 2 / √(‖x - Rn a‖ ^ 2 + e) ^ 2) / 2
 have h0 := (hm F (mem_range.1 h) (le_refl (‖x-Rn a‖^2))).1
 --> h0 : 0 ≤ hh a (‖x - Rn a‖ ^ 2)
 have r0 : 0<√(‖x-Rn a‖^2+e) := by positivity
 have r1 : 0≤√(‖x-Rn a‖^2+e)^2-‖x-Rn a‖^2 := by rw [sq_sqrt (by positivity)];/-> ⊢ 0 ≤ ‖x - Rn a‖ ^ 2 + e - ‖x - Rn a‖ ^ 2 -/ linarith
 generalize √(‖x-Rn a‖^2+e)=r at *
 --> r : ℝ;  r0 : 0 < r;  r1 : 0 ≤ r ^ 2 - ‖x - Rn a‖ ^ 2
 --> ⊢ … / r - hh a (‖x - Rn a‖ ^ 2) ^ 2 / 2 ≤ (↑3 * hh a (‖x - Rn a‖ ^ 2) / r - ‖x - Rn a‖ ^ 2 * (2 * hd a (‖x - Rn a‖ ^ 2) / r + hh a (‖x - Rn a‖ ^ 2) / r ^ 3) - … / r ^ 2) / 2
 generalize hh a _=H at *
 --> H : ℝ;  h0 : 0 ≤ H
 --> ⊢ (H - …) / r - H ^ 2 / 2 ≤ (↑3 * H / r - ‖x - Rn a‖ ^ 2 * (2 * hd a (‖x - Rn a‖ ^ 2) / r + H / r ^ 3) - ‖x - Rn a‖ ^ 2 * H ^ 2 / r ^ 2) / 2
 push_cast;field_simp;/-> ⊢ r ^ 2 * (… * 2 - H ^ 2 * r) ≤ H * r ^ 2 * 3 - ‖x - Rn a‖ ^ 2 * (hd a (‖x - Rn a‖ ^ 2) * r ^ 2 * 2 + H) - H ^ 2 * ‖x - Rn a‖ ^ 2 * r -/ nlinarith [mul_nonneg h0 r1,mul_nonneg (mul_nonneg (sq_nonneg H) r0.le) r1]
section
variable {ψ : Cfg → ℝ} (st : Mol.IsState ψ)
include st
lemma s2 : HasCompactSupport fun x => ψ x^2 := st.2.1.comp_left (g:=fun x : ℝ => x^2) (by simp)
lemma s3 (f : Cfg → ℝ) : HasCompactSupport fun x => f x*ψ x^2 := (s2 st).mul_left
lemma ic {f : Cfg → ℝ} (c : Continuous f) : Integrable fun x => f x*ψ x^2 := (c.mul (st.1.continuous.pow 2)).integrable_of_hasCompactSupport (s2 st).mul_left
lemma dc (v) : Continuous fun x => fderiv ℝ ψ x v := (st.1.continuous_fderiv (by simp)).clm_apply continuous_const
lemma ik (v) : Integrable fun x => fderiv ℝ ψ x v^2/2 := by
 have a : HasCompactSupport ψ := st.2.1
 have b := (a.fderiv_apply ℝ v).comp_left (g:=fun x : ℝ => x^2/2) (by simp)
 --> b : HasCompactSupport ((fun x => x ^ 2 / 2) ∘ fun x => (fderiv ℝ ψ x) v)
 simp only [Function.comp_def] at b
 --> b : HasCompactSupport fun x => (fderiv ℝ ψ x) v ^ 2 / 2
 have c : Continuous fun x => fderiv ℝ ψ x v^2/2 := ((dc st v).fun_pow 2).div_const 2
 exact c.integrable_of_hasCompactSupport b
lemma ibp {G H : Cfg → ℝ} (d : Differentiable ℝ G) (c : Continuous H) (v) (e : ∀ x,fderiv ℝ G x v=H x) : ∃ u,HI (fun x => (H x-G x^2)/2*ψ x^2) u ∧ u≤∫ x,fderiv ℝ ψ x v^2/2 := by
 have gc := d.continuous
 --> gc : Continuous G
 have pd := st.1.differentiable (by simp)
 --> pd : Differentiable ℝ ψ
 have pc := pd.continuous
 --> pc : Continuous ψ
 have q (x) : fderiv ℝ (fun x => ψ x^2) x v=2*ψ x*fderiv ℝ ψ x v := by rw [((pd x).hasFDerivAt.pow 2).fderiv];/-> ⊢ ((2 • ψ x ^ (2 - 1)) • fderiv ℝ ψ x) v = 2 * ψ x * (fderiv ℝ ψ x) v -/ simp
 have I : Integrable fun x => G x*(2*ψ x*fderiv ℝ ψ x v) := (gc.mul ((continuous_const.mul pc).mul (dc st v))).integrable_of_hasCompactSupport st.2.1.mul_left.mul_right.mul_left
 have b := integral_mul_fderiv_eq_neg_fderiv_mul_of_integrable (μ:=volume) (f:=G) (g:=fun x => ψ x^2) (v:=v) (by simpa only [e] using ic st c) (by simpa only [q] using I) (ic st gc) (fun x _ => d x) (fun x _ => (pd x).pow 2)
 --> b : ∫ (x : Cfg), G x * (fderiv ℝ (fun x => ψ x ^ 2) x) v = -∫ (x : Cfg), (fderiv ℝ G x) v * ψ x ^ 2
 simp only [q,e] at b
 --> b : ∫ (x : Cfg), G x * (2 * ψ x * (fderiv ℝ ψ x) v) = -∫ (x : Cfg), H x * ψ x ^ 2
 have J := ic st (f:=fun x => (H x-G x^2)/2) (by fun_prop)
 --> J : Integrable (fun x => (H x - G x ^ 2) / 2 * ψ x ^ 2) volume
 have K := (hi (ik st v)).add (((hi I).add (hi (ic st c))).mul (1/2))
 --> K : HI (fun x => (fderiv ℝ ψ x) v ^ 2 / 2 + 1 / 2 * (G x * (2 * ψ x * (fderiv ℝ ψ x) v) + H x * ψ x ^ 2)) ((∫ (x : Cfg), (fderiv ℝ ψ x) v ^ 2 / 2) + 1 / 2 * ((∫ (x : Cfg), G x * (2 * ψ x * (fderiv ℝ ψ x) v)) + ∫ (x : Cfg), H x * ψ x ^ 2))
 have := integral_mono J K.1 fun x => by dsimp only;/-> x : Cfg  ⊢ (H x - G x ^ 2) / 2 * ψ x ^ 2 ≤ (fderiv ℝ ψ x) v ^ 2 / 2 + 1 / 2 * (G x * (2 * ψ x * (fderiv ℝ ψ x) v) + H x * ψ x ^ 2) -/ nlinarith [sq_nonneg (fderiv ℝ ψ x v+G x*ψ x)]
 --> this : ∫ (x : Cfg), (H x - G x ^ 2) / 2 * ψ x ^ 2 ≤ ∫ (x : Cfg), (fderiv ℝ ψ x) v ^ 2 / 2 + 1 / 2 * (G x * (2 * ψ x * (fderiv ℝ ψ x) v) + H x * ψ x ^ 2)
 rw [K.2] at this;/-> this : … ≤ (∫ (x : Cfg), (fderiv ℝ ψ x) v ^ 2 / 2) + 1 / 2 * ((∫ (x : Cfg), G x * (2 * ψ x * (fderiv ℝ ψ x) v)) + ∫ (x : Cfg), H x * ψ x ^ 2) -/ exact ⟨_,hi J,by linarith⟩
lemma hardy (F : Facts) (i) : ∃ u,HI (fun x : Cfg => ∑ a∈range 9,le' 0 a ‖x i-Rn a‖*ψ x^2) u ∧ u≤∑ k,∫ x,fderiv ℝ ψ x (vv i k)^2/2 := by
 have pc := st.1.continuous
 --> pc : Continuous ψ
 have I (a) := iV (f:=fun x => (hh a (‖x i-Rn a‖^2)-‖x i-Rn a‖^2*hd a (‖x i-Rn a‖^2))*ψ x^2) (by fun_prop) (s3 st _) i (Rn a)
 --> I : ∀ (a : ℕ), Integrable (fun x => (hh a (‖x i - Rn a‖ ^ 2) - ‖x i - Rn a‖ ^ 2 * hd a (‖x i - Rn a‖ ^ 2)) * ψ x ^ 2 / ‖x i - Rn a‖) volume
 have J (a) := ic st (f:=fun x => hh a (‖x i-Rn a‖^2)^2/2) (by fun_prop)
 --> J : ∀ (a : ℕ), Integrable (fun x => hh a (‖x i - Rn a‖ ^ 2) ^ 2 / 2 * ψ x ^ 2) volume
 have K (a) : Integrable fun x : Cfg => le' 0 a ‖x i-Rn a‖*ψ x^2 := ((I a).sub (J a)).congr (.of_forall fun x => by simp [le'];/-> a : ℕ;  x : Cfg  ⊢ (hh a (‖x i - Rn a‖ ^ 2) - ‖x i - Rn a‖ ^ 2 * hd a (‖x i - Rn a‖ ^ 2)) * ψ x ^ 2 / ‖x i - Rn a‖ - hh a (‖x i - Rn a‖ ^ 2) ^ 2 / 2 * ψ x ^ 2 = ((hh a (‖x i - Rn a‖ ^ 2) - ‖x i - Rn a‖ ^ 2 * hd a (‖x i - Rn a‖ ^ 2)) / ‖x i - Rn a‖ - hh a (‖x i - Rn a‖ ^ 2) ^ 2 / 2) * ψ x ^ 2 -/ ring)
 have Q (a) {e} (p : 0<e) := ic st (f:=fun x => le' e a ‖x i-Rn a‖) (by unfold le';/-> a : ℕ;  e : ℝ;  p : 0 < e  ⊢ Continuous fun x => (hh a (‖x i - Rn a‖ ^ 2) - ‖x i - Rn a‖ ^ 2 * hd a (‖x i - Rn a‖ ^ 2)) / √(‖x i - Rn a‖ ^ 2 + e) - hh a (‖x i - Rn a‖ ^ 2) ^ 2 / 2 -/ fun_prop (disch:=intros;/-> x✝ : Cfg  ⊢ √(‖x✝ i - Rn a‖ ^ 2 + e) ≠ 0 -/ positivity))
 --> Q : ∀ (a : ℕ) {e : ℝ}, 0 < e → Integrable (fun x => le' e a ‖x i - Rn a‖ * ψ x ^ 2) volume
 refine ⟨_,HI.sum _ fun a _ => hi (K a),le_of_tendsto (x:=𝓝[>] (0:ℝ)) (f:=fun e => ∑ a∈range 9,∫ x : Cfg,le' e a ‖x i-Rn a‖*ψ x^2) (tendsto_finset_sum _ fun a _ => ?_) (eventually_nhdsWithin_of_forall fun e (p : 0<e) => ?_)⟩
 --> a : ℕ;  x✝ : a ∈ range 9
 --> ⊢ Tendsto (fun e => ∫ (x : Cfg), le' e a ‖x i - Rn a‖ * ψ x ^ 2) (𝓝[>] 0) (𝓝 (∫ (x : Cfg), le' 0 a ‖x i - Rn a‖ * ψ x ^ 2))
 · have ae : ∀ᵐ x : Cfg,0<‖x i-Rn a‖ := (Measure.ae_eval_ne (fun _ : E => (volume : Measure Space)) i (Rn a)).mono fun x h => norm_sub_pos_iff.2 h
   refine tendsto_integral_filter_of_dominated_convergence _ (eventually_nhdsWithin_of_forall fun e p => (Q a p).1) (eventually_nhdsWithin_of_forall fun e (p : 0<e) => ae.mono fun x h => ?_) ((I a).norm.add (J a).norm) (ae.mono fun x h => ?_)
   --> e : ℝ;  p : 0 < e;  x : Cfg;  h : 0 < ‖x i - Rn a‖
   --> ⊢ ‖le' e a ‖x i - Rn a‖ * ψ x ^ 2‖ ≤ ((fun a_1 => ‖(hh a (‖a_1 i - Rn a‖ ^ 2) - ‖a_1 i - Rn a‖ ^ 2 * hd a (‖a_1 i - Rn a‖ ^ 2)) * ψ a_1 ^ 2 / ‖a_1 i - Rn a‖‖) + fun a_1 => ‖hh a (‖a_1 i - Rn a‖ ^ 2) ^ 2 / 2 * ψ a_1 ^ 2‖) x
   · rw [le',sub_mul,div_mul_eq_mul_div];refine (norm_sub_le _ _).trans (add_le_add ?_ le_rfl)
     --> ⊢ ‖(hh a (‖x i - Rn a‖ ^ 2) - ‖x i - Rn a‖ ^ 2 * hd a (‖x i - Rn a‖ ^ 2)) * ψ x ^ 2 / √(‖x i - Rn a‖ ^ 2 + e)‖ ≤ … x
     simp only [norm_div,norm_norm,norm_of_nonneg (sqrt_nonneg _)];gcongr;/-> ⊢ ‖x i - Rn a‖ ≤ √(‖x i - Rn a‖ ^ 2 + e) -/ exact le_sqrt_of_sq_le (by linarith)
   --> x : Cfg;  h : 0 < ‖x i - Rn a‖
   --> ⊢ Tendsto (fun n => le' n a ‖x i - Rn a‖ * ψ x ^ 2) (𝓝[>] 0) (𝓝 (le' 0 a ‖x i - Rn a‖ * ψ x ^ 2))
   · refine ContinuousAt.continuousWithinAt (f:=fun e => le' e a ‖x i-Rn a‖*ψ x^2) ?_
     --> ⊢ ContinuousAt (fun e => le' e a ‖x i - Rn a‖ * ψ x ^ 2) 0
     unfold le';/-> ⊢ ContinuousAt (fun e => ((hh a (‖x i - Rn a‖ ^ 2) - ‖x i - Rn a‖ ^ 2 * hd a (‖x i - Rn a‖ ^ 2)) / √(‖x i - Rn a‖ ^ 2 + e) - hh a (‖x i - Rn a‖ ^ 2) ^ 2 / 2) * ψ x ^ 2) 0 -/ fun_prop (disch:=positivity)
 --> e : ℝ;  p : 0 < e
 --> ⊢ ∑ a ∈ range 9, ∫ (x : Cfg), le' e a ‖x i - Rn a‖ * ψ x ^ 2 ≤ ∑ k, ∫ (x : Cfg), (fderiv ℝ ψ x) (vv i k) ^ 2 / 2
 have d (k) : Differentiable ℝ fun x : Cfg => ∑ a∈range 9,fl e a k (x i) := by
  simp only [fl,ns,div_eq_mul_inv];/-> ⊢ Differentiable ℝ fun x => ∑ a ∈ range 9, ((x i).ofLp k - (Rn a).ofLp k) * hh a (∑ x_1, ((x i).ofLp x_1 - (Rn a).ofLp x_1) ^ 2) * (√(∑ x_1, ((x i).ofLp x_1 - (Rn a).ofLp x_1) ^ 2 + e))⁻¹ -/ refine .fun_sum fun a _ => .mul (by fun_prop) (.inv (.sqrt (by fun_prop) fun x => by positivity) fun x => by positivity)
 choose u U l using fun k => ibp st (H:=fun x => ∑ a∈range 9,df e a k (x i)) (d k) (by unfold df;fun_prop (disch:=intros;positivity)) (vv i k) fun x => ld (d k) (HasDerivAt.fun_sum fun a _ => by
  --> k : Fin 3;  x : Cfg;  a : ℕ;  x✝ : a ∈ range 9
  --> ⊢ HasDerivAt (fun t => fl e a k ((x + t • vv i k) i)) (df e a k (x i)) 0
  have n := nd (x i) (Rn a) k
  --> n : HasDerivAt (fun t => ‖x i + t • EuclideanSpace.single k 1 - Rn a‖ ^ 2) (2 * ((x i).ofLp k - (Rn a).ofLp k)) 0
  have := ((((hasDerivAt_id' (0:ℝ)).const_add (x i k)).sub_const (Rn a k)).fun_mul ((hhd a _).comp 0 n)).fun_div ((n.add_const e).sqrt (by positivity)) (by positivity)
  refine (this.congr_deriv ?_).congr_of_eventuallyEq (.of_forall fun t => by simp [fl,vv])
  simp [df];field_simp;/-> ⊢ (hh a (‖x i - Rn a‖ ^ 2) + -(((x i).ofLp k - (Rn a).ofLp k) ^ 2 * hd a (‖x i - Rn a‖ ^ 2) * 2)) * √(‖x i - Rn a‖ ^ 2 + e) ^ 2 - hh a (‖x i - Rn a‖ ^ 2) * ((x i).ofLp k - (Rn a).ofLp k) ^ 2 = hh a (‖x i - Rn a‖ ^ 2) * √(‖x i - Rn a‖ ^ 2 + e) ^ 2 - ((x i).ofLp k - (Rn a).ofLp k) ^ 2 * (hd a (‖x i - Rn a‖ ^ 2) * 2 * √(‖x i - Rn a‖ ^ 2 + e) ^ 2 + hh a (‖x i - Rn a‖ ^ 2)) -/ ring)
 --> u : Fin 3 → ℝ
 --> U : ∀ (k : Fin 3), HI (fun x => (∑ a ∈ range 9, df e a k (x i) - (∑ a ∈ range 9, fl e a k (x i)) ^ 2) / 2 * ψ x ^ 2) (u k)
 --> l : ∀ (k : Fin 3), u k ≤ ∫ (x : Cfg), (fderiv ℝ ψ x) (vv i k) ^ 2 / 2
 have A := HI.sum (range 9) fun a _ => hi (Q a p)
 --> A : HI (fun x => ∑ i_1 ∈ range 9, le' e i_1 ‖x i - Rn i_1‖ * ψ x ^ 2) (∑ i_1 ∈ range 9, ∫ (x : Cfg), le' e i_1 ‖x i - Rn i_1‖ * ψ x ^ 2)
 have B := HI.sum univ fun k _ => U k
 --> B : HI (fun x => ∑ i_1, (∑ a ∈ range 9, df e a i_1 (x i) - (∑ a ∈ range 9, fl e a i_1 (x i)) ^ 2) / 2 * ψ x ^ 2) (∑ i, u i)
 refine le_trans ?_ (sum_le_sum fun k _ => l k)
 --> ⊢ ∑ a ∈ range 9, ∫ (x : Cfg), le' e a ‖x i - Rn a‖ * ψ x ^ 2 ≤ ∑ i, u i
 rw [←A.2,←B.2];refine integral_mono A.1 B.1 fun x => ?_
 --> x : Cfg
 --> ⊢ ∑ i_1 ∈ range 9, le' e i_1 ‖x i - Rn i_1‖ * ψ x ^ 2 ≤ ∑ i_1, (∑ a ∈ range 9, df e a i_1 (x i) - (∑ a ∈ range 9, fl e a i_1 (x i)) ^ 2) / 2 * ψ x ^ 2
 simp only [←sum_mul];/-> ⊢ (∑ i_1 ∈ range 9, le' e i_1 ‖x i - Rn i_1‖) * ψ x ^ 2 ≤ (∑ i_1, …) * ψ x ^ 2 -/ exact mul_le_mul_of_nonneg_right (flb F p _) (sq_nonneg _)
end
lemma ons (F : Facts) (x : Cfg) : ∑ i,∑ a∈range 9,ph a (‖x i-Rn a‖^2)≤(∑ i,∑ j∈Iio i,ww (‖x i-x j‖^2))+16*ww 0+(∑ k∈range 10,kc k*bg k)/2 := by
 have H (k) (h : k∈range 10) : 2*(kc k*∑ i,∑ a∈range 9,∑ j∈range 4,kq k a j*ov (ka k) (kb k j) (‖x i-Rn a‖^2))≤kc k*(∑ i,∑ j,ov (ka k) (ka k) (‖x i-x j‖^2))+kc k*bg k := by
  obtain ⟨p,c,q⟩ := F.2.2.2.1 k (mem_range.1 h)
  --> p : 0 < ka k;  c : 0 ≤ kc k;  q : ∀ j < 4, 0 < kb k j ∧ ∀ a < 9, 0 ≤ kq k a j
  replace q {j} (h : j∈range 4) := (q j (mem_range.1 h)).1
  --> q : ∀ {j : ℕ}, j ∈ range 4 → 0 < kb k j
  let u := fun y => ∑ i,g (ka k) (x i) y
  let v := fun y => ∑ a∈range 9,∑ j∈range 4,kq k a j*g (kb k j) (Rn a) y
  have A := (HI.sum univ fun i _ => HI.sum univ fun j _ => go (add_pos p p) (x i) (x j)).to (h:=fun y => u y*u y) (fun y => by simp only [u,sum_mul_sum]) rfl
  --> A : HI (fun y => u y * u y) (∑ i, ∑ i_1, ov (ka k) (ka k) (‖x i - x i_1‖ ^ 2))
  have B := (HI.sum univ fun i _ => HI.sum (range 9) fun a _ => HI.sum _ fun j h => (go (add_pos p (q h)) (x i) (Rn a)).mul (kq k a j)).to (h:=fun y => u y*v y) (fun y => by simp only [u,v,sum_mul];simp only [mul_sum];sc;ring) rfl
  --> B : HI (fun y => u y * v y) (∑ i, ∑ i_1 ∈ range 9, ∑ i_2 ∈ range 4, kq k i_1 i_2 * ov (ka k) (kb k i_2) (‖x i - Rn i_1‖ ^ 2))
  have C := (HI.sum (range 9) fun a _ => HI.sum (range 9) fun b _ => HI.sum _ fun i l => HI.sum _ fun j h => (go (add_pos (q l) (q h)) (Rn a) (Rn b)).mul (kq k a i*kq k b j)).to (v:=bg k) (h:=fun y => v y*v y) (fun y => by simp only [v,sum_mul_sum];sc;ring) (by simp only [dde,bg])
  --> C : HI (fun y => v y * v y) (bg k)
  have := le_of_le_of_eq (integral_nonneg fun y => by dsimp only [Pi.zero_apply];nlinarith [sq_nonneg (u y-v y)]) ((A.add C).sub (B.mul 2)).2
  --> this : 0 ≤ ∑ i, ∑ i_1, ov (ka k) (ka k) (‖x i - x i_1‖ ^ 2) + bg k - 2 * ∑ i, ∑ i_1 ∈ range 9, ∑ i_2 ∈ range 4, kq k i_1 i_2 * ov (ka k) (kb k i_2) (‖x i - Rn i_1‖ ^ 2)
  linarith [mul_nonneg c this]
 have A := sum_le_sum H
 --> A : ∑ i ∈ range 10, 2 * (kc i * ∑ i_1, ∑ a ∈ range 9, ∑ j ∈ range 4, kq i a j * ov (ka i) (kb i j) (‖x i_1 - Rn a‖ ^ 2)) ≤ ∑ i ∈ range 10, (kc i * ∑ i_1, ∑ j, ov (ka i) (ka i) (‖x i_1 - x j‖ ^ 2) + kc i * bg i)
 rw [sum_add_distrib,←mul_sum] at A
 --> A : 2 * ∑ i ∈ range 10, kc i * … ≤ ∑ x_1 ∈ range 10, kc x_1 * ∑ i, ∑ j, ov (ka x_1) (ka x_1) (‖x i - x j‖ ^ 2) + ∑ x ∈ range 10, kc x * bg x
 have B := tri (fun i j => ww (‖x i-x j‖^2)) fun i j => by rw [norm_sub_rev]
 --> B : ∑ i, ∑ j, ww (‖x i - x j‖ ^ 2) = 2 * ∑ i, ∑ j < i, ww (‖x i - x j‖ ^ 2) + ∑ i, ww (‖x i - x i‖ ^ 2)
 simp only [mul_sum univ,mul_sum (range 9),sum_comm (s:=range 10),←ph.eq_1,←ww.eq_1] at A
 --> A : ∑ x_1, ∑ i ∈ range 9, 2 * ph i (‖x x_1 - Rn i‖ ^ 2) ≤ ∑ x_1, ∑ x_2, ww (‖x x_1 - x x_2‖ ^ 2) + ∑ x ∈ range 10, kc x * bg x
 simp at B;simp only [←mul_sum] at A;/-> B : ∑ i, ∑ j, ww (‖x i - x j‖ ^ 2) = 2 * ∑ i, ∑ j < i, ww (‖x i - x j‖ ^ 2) + 32 * ww 0;  A : 2 * ∑ i, ∑ i_1 ∈ range 9, ph i_1 (‖x i - Rn i_1‖ ^ 2) ≤ … -/ linarith
lemma ovm {a b x y} (p : 0<a) (q : 0<b) (h : x≤y) : ov a b y≤ov a b x := by simp only [ov,neg_mul];gcongr
lemma grid {r} (h : 0≤r) : ∃ i,rr i≤r ∧ r<rr (i+1) := ⟨⌊r*2000⌋₊,by have := Nat.floor_le (show 0≤r*2000 by positivity);have := Nat.lt_floor_add_one (r*2000);unfold rr;push_cast;/-> this✝ : ↑⌊r * 2000⌋₊ ≤ r * 2000;  this : r * 2000 < ↑⌊r * 2000⌋₊ + 1  ⊢ ↑⌊r * 2000⌋₊ / 2000 ≤ r ∧ r < (↑⌊r * 2000⌋₊ + 1) / 2000 -/ constructor <;> linarith⟩
lemma wb (F : Facts) {r} (p : 0<r) : ww (r^2)≤1/r := by
 obtain ⟨i,l,u⟩ := grid p.le
 --> i : ℕ;  l : rr i ≤ r;  u : r < rr (i + 1)
 obtain ⟨-,-,-,K,-,-,-,-,-,-,-,A,B,-⟩ := F
 --> K : ∀ k < 10, 0 < ka k ∧ 0 ≤ kc k ∧ ∀ j < 4, 0 < kb k j ∧ ∀ a < 9, 0 ≤ kq k a j
 --> A : ∀ i < 1000000, rr (i + 1) * ww (rr i ^ 2) ≤ 1
 --> B : ∑ k ∈ range 10, kc k * √(π / (ka k + ka k)) ^ 3 / (ka k * ka k / (ka k + ka k)) ≤ 500
 rw [le_div_iff₀ p]
 --> ⊢ ww (r ^ 2) * r ≤ 1
 by_cases h : i<1000000
 --> h : i < 1000000
 · have : ww (r^2)≤ww (rr i^2) := sum_le_sum fun k h => by
    --> k : ℕ;  h : k ∈ range 10  ⊢ kc k * ov (ka k) (ka k) (r ^ 2) ≤ kc k * ov (ka k) (ka k) (rr i ^ 2)
    obtain ⟨a,b,-⟩ := K k (mem_range.1 h);/-> a : 0 < ka k;  b : 0 ≤ kc k -/ exact mul_le_mul_of_nonneg_left (ovm a a (pow_le_pow_left₀ (rr0 i) l 2)) b
   have := A i h
   --> this : rr (i + 1) * ww (rr i ^ 2) ≤ 1
   by_cases z : 0≤ww (rr i^2) <;> nlinarith
 --> h : ¬i < 1000000
 have q : 500≤r := by unfold rr at l;rify at h;/-> l : ↑i / 2000 ≤ r;  h : ¬↑i < 1000000 -/ linarith
 have : ww (r^2)*r^2≤500 := by
  rw [ww,sum_mul];refine (sum_le_sum fun k h => ?_).trans B
  --> k : ℕ;  h : k ∈ range 10
  --> ⊢ kc k * ov (ka k) (ka k) (r ^ 2) * r ^ 2 ≤ kc k * √(π / (ka k + ka k)) ^ 3 / (ka k * ka k / (ka k + ka k))
  obtain ⟨a,b,-⟩ := K k (mem_range.1 h)
  --> a : 0 < ka k;  b : 0 ≤ kc k
  rw [le_div_iff₀ (by positivity),ov];generalize ka k*ka k/_=m
  --> m : ℝ
  --> ⊢ kc k * (√(π / (ka k + ka k)) ^ 3 * rexp (-m * r ^ 2)) * r ^ 2 * m ≤ kc k * √(π / (ka k + ka k)) ^ 3
  have : exp (-m*r^2)*(m*r^2)≤1 := by rw [neg_mul,exp_neg,inv_mul_le_iff₀ (exp_pos _)];/-> ⊢ m * r ^ 2 ≤ rexp (m * r ^ 2) * 1 -/ linarith [add_one_le_exp (m*r^2)]
  linarith [mul_le_mul_of_nonneg_left this (show 0≤kc k*√(π/(ka k+ka k))^3 by positivity)]
 nlinarith
def WW (a r) := le' 0 a r-Z a/r+ph a (r^2)
lemma phm (F : Facts) {a} (h : a<9) {x y} (l : x≤y) : 0≤ph a x ∧ ph a y≤ph a x := by
 refine ⟨sum_nonneg ?_,sum_le_sum ?_⟩ <;> intro k m <;> obtain ⟨p,c,q⟩ := F.2.2.2.1 k (mem_range.1 m)
 --> k : ℕ;  m : k ∈ range 10;  p : 0 < ka k;  c : 0 ≤ kc k
 --> q : ∀ j < 4, 0 < kb k j ∧ ∀ a < 9, 0 ≤ kq k a j
 --> ⊢ 0 ≤ kc k * ∑ j ∈ range 4, kq k a j * ov (ka k) (kb k j) x
 · exact mul_nonneg c (sum_nonneg fun j m => mul_nonneg ((q j (mem_range.1 m)).2 a h) (by unfold ov;/-> j : ℕ;  m : j ∈ range 4  ⊢ 0 ≤ √(π / (ka k + kb k j)) ^ 3 * rexp (-(ka k * kb k j / (ka k + kb k j)) * x) -/ positivity))
 --> k : ℕ;  m : k ∈ range 10;  p : 0 < ka k;  c : 0 ≤ kc k
 --> q : ∀ j < 4, 0 < kb k j ∧ ∀ a < 9, 0 ≤ kq k a j
 --> ⊢ kc k * ∑ j ∈ range 4, kq k a j * ov (ka k) (kb k j) y ≤ kc k * ∑ j ∈ range 4, kq k a j * ov (ka k) (kb k j) x
 · exact mul_le_mul_of_nonneg_left (sum_le_sum fun j m => mul_le_mul_of_nonneg_left (ovm p (q j (mem_range.1 m)).1 l) ((q j (mem_range.1 m)).2 a h)) c
lemma cel (F : Facts) {a i r m} (h : a<9) (p : 0<r) (l : rr i≤r) (u : r<rr (i+1)) (c : 0≤cell a i m) : m≤WW a r := by
 obtain ⟨a1,a2,a3,a4⟩ := hm F h (pow_le_pow_left₀ (rr0 i) l 2)
 --> a1 : 0 ≤ hh a (r ^ 2);  a2 : 0 ≤ hd a (r ^ 2);  a3 : hh a (r ^ 2) ≤ hh a (rr i ^ 2)
 --> a4 : hd a (r ^ 2) ≤ hd a (rr i ^ 2)
 have uu := pow_le_pow_left₀ p.le u.le 2
 --> uu : r ^ 2 ≤ rr (i + 1) ^ 2
 have b := (hm F h uu).2.2.1
 --> b : hh a (rr (i + 1) ^ 2) ≤ hh a (r ^ 2)
 have d : cb a i≤ph a (r^2)-r*hd a (r^2)-hh a (r^2)^2/2 := by
  have := phm F h uu;have := mul_le_mul u.le a4 a2 (rr0 _);have := pow_le_pow_left₀ a1 a3 2
  --> this✝¹ : 0 ≤ ph a (r ^ 2) ∧ ph a (rr (i + 1) ^ 2) ≤ ph a (r ^ 2)
  --> this✝ : r * hd a (r ^ 2) ≤ rr (i + 1) * hd a (rr i ^ 2)
  --> this : hh a (r ^ 2) ^ 2 ≤ hh a (rr i ^ 2) ^ 2
  unfold cb;/-> ⊢ (if i < 80000 then ph a (rr (i + 1) ^ 2) else 0) - rr (i + 1) * hd a (rr i ^ 2) - hh a (rr i ^ 2) ^ 2 / 2 ≤ … -/ split_ifs <;> linarith
 have e : min (rr i*(cb a i-m)) (rr (i+1)*(cb a i-m))≤r*(cb a i-m) := by
  by_cases z : 0≤cb a i-m
  --> z : 0 ≤ cb a i - m
  exacts [min_le_of_left_le (by nlinarith),min_le_of_right_le (by nlinarith)]
 unfold cell at c;rw [WW,le',add_zero,sqrt_sq p.le];field_simp;/-> c : 0 ≤ hh a (rr (i + 1) ^ 2) - Z a + min (rr i * (cb a i - m)) (rr (i + 1) * (cb a i - m))  ⊢ m * r * 2 ≤ (hh a (r ^ 2) - r ^ 2 * hd a (r ^ 2)) * 2 - r * hh a (r ^ 2) ^ 2 - 2 * Z a + r * 2 * ph a (r ^ 2) -/ nlinarith [mul_le_mul_of_nonneg_left d p.le]
lemma Mb (F : Facts) {a j r} (h : a<9) (p : 0<r) (J : j≤99999) (L : rr (10*j)≤r) : M a j≤WW a r := by
 obtain ⟨i,l,u⟩ := grid p.le
 --> i : ℕ;  l : rr i ≤ r;  u : r < rr (i + 1)
 obtain ⟨-,-,-,-,H,A,-,B,C,-⟩ := id F
 --> H : ∀ a < 9, ∀ j < 24, 0 ≤ hc a j ∧ ht a j ≤ rr (Numerics.L a) ^ 2
 --> A : ∀ a < 9, Numerics.L a ≤ 3000 ∧ 0 ≤ Z a ∧ M a 99999 * 500 ≤ -Z a
 --> B : ∀ a < 9, ∀ i < 99999, M a i ≤ M a (i + 1)
 --> C : ∀ a < 9, ∀ i < 1000000, 0 ≤ cell a i (M a (i / 10))
 have mo (k) (e : j≤k) : k≤99999 → M a j≤M a k := by
  induction k,e using Nat.le_induction with
  --> ⊢ j ≤ 99999 → M a j ≤ M a j
  | base => simp
  --> ih : k ≤ 99999 → M a j ≤ M a k  ⊢ k + 1 ≤ 99999 → M a j ≤ M a (k + 1)
  | succ k _ ih => exact fun e => (ih (by omega)).trans (B a h k (by omega))
 have : 10*j< i+1 := by unfold rr at L u;rify;push_cast at L u;/-> L : 10 * ↑j / 2000 ≤ r;  u : r < (↑i + 1) / 2000  ⊢ 10 * ↑j < ↑i + 1 -/ linarith
 by_cases k : i<1000000
 --> k : i < 1000000
 · exact (mo (i/10) (by omega) (by omega)).trans (cel F h p l u (C a h i k))
 --> k : ¬i < 1000000
 have q : 500≤r := by unfold rr at l;rify at k;/-> l : ↑i / 2000 ≤ r;  k : ¬↑i < 1000000 -/ linarith
 obtain ⟨a1,a2,a3⟩ := A a h
 --> a1 : Numerics.L a ≤ 3000;  a2 : 0 ≤ Z a;  a3 : M a 99999 * 500 ≤ -Z a
 have : rr (Numerics.L a)≤r := by unfold rr;rify at a1;/-> a1 : ↑(Numerics.L a) ≤ 3000  ⊢ ↑(Numerics.L a) / 2000 ≤ r -/ linarith
 have z (j) (m : j∈range 24) : max 0 (ht a j-r^2)=0 := max_eq_left (by linarith [(H a h j (mem_range.1 m)).2,pow_le_pow_left₀ (rr0 _) this 2])
 rw [WW,le',show hh a (r^2)=0 from sum_eq_zero fun j m => by simp [z j m],show hd a (r^2)=0 from sum_eq_zero fun j m => by simp [z j m]]
 --> ⊢ M a j ≤ (0 - r ^ 2 * 0) / √(r ^ 2 + 0) - 0 ^ 2 / 2 - Z a / r + ph a (r ^ 2)
 have : Z a/r≤Z a/500 := by gcongr
 norm_num;/-> ⊢ Z a / r + M a j ≤ ph a (r ^ 2) -/ linarith [mo _ J le_rfl,(phm F h (le_refl (r^2))).1]
lemma mub (F : Facts) (x) (p : ∀ a,0<‖x-Rn a‖) : mu≤∑ a∈range 9,WW a ‖x-Rn a‖ := by
 obtain ⟨a,h,m⟩ := exists_min_image (range 9) (fun a => ‖x-Rn a‖-rr (L a)) ⟨0,by simp⟩
 --> a : ℕ;  h : a ∈ range 9;  m : ∀ x' ∈ range 9, ‖x - Rn a‖ - rr (L a) ≤ ‖x - Rn x'‖ - rr (L x')
 have h' := mem_range.1 h
 --> h' : a < 9
 obtain ⟨i,l,u⟩ := grid (p a).le
 --> i : ℕ;  l : rr i ≤ ‖x - Rn a‖;  u : ‖x - Rn a‖ < rr (i + 1)
 obtain ⟨-,-,-,-,-,A,-,-,-,B,C,-⟩ := id F
 --> A : ∀ a < 9, L a ≤ 3000 ∧ 0 ≤ Z a ∧ M a 99999 * 500 ≤ -Z a
 --> B : ∀ a < 9, ∀ i < 990000, 0 ≤ cell a i (mu - ∑ b ∈ range 9, if b = a then 0 else M b (min 99999 (max (i + L b - L a) (DI a b - (i + 1)) / 10)))
 --> C : mu ≤ ∑ a ∈ range 9, M a 98000
 by_cases k : i<990000
 --> k : i < 990000
 · have c := cel F h' (p a) l u (B a h' i k)
   --> c : (mu - ∑ b ∈ range 9, if b = a then 0 else M b (min 99999 (max (i + L b - L a) (DI a b - (i + 1)) / 10))) ≤ WW a ‖x - Rn a‖
   rw [←add_sum_erase _ _ h] at c ⊢
   --> c : mu - ((if a = a then 0 else M a (min 99999 (max (i + L a - L a) (DI a a - (i + 1)) / 10))) + ∑ x ∈ (range 9).erase a, if x = a then 0 else M x (min 99999 (max (i + L x - L a) (DI a x - (i + 1)) / 10))) ≤ WW a ‖x - Rn a‖
   --> ⊢ mu ≤ WW a ‖x - Rn a‖ + ∑ x_1 ∈ (range 9).erase a, WW x_1 ‖x - Rn x_1‖
   rw [if_pos rfl,zero_add,sub_le_iff_le_add] at c
   --> c : mu ≤ WW a ‖x - Rn a‖ + …
   refine c.trans (add_le_add le_rfl (sum_le_sum fun b e => ?_))
   --> b : ℕ;  e : b ∈ (range 9).erase a
   --> ⊢ (if b = a then 0 else M b (min 99999 (max (i + L b - L a) (DI a b - (i + 1)) / 10))) ≤ WW b ‖x - Rn b‖
   obtain ⟨n,e⟩ := mem_erase.1 e
   --> n : b ≠ a;  e : b ∈ range 9
   rw [if_neg n];refine Mb F (mem_range.1 e) (p b) (min_le_left _ _) ?_
   --> ⊢ rr (10 * min 99999 (max (i + L b - L a) (DI a b - (i + 1)) / 10)) ≤ ‖x - Rn b‖
   have G := (geo F h' (mem_range.1 e) n.symm x).2
   --> G : rr (DI a b) ≤ ‖x - Rn a‖ + ‖x - Rn b‖
   have M := m b e
   --> M : ‖x - Rn a‖ - rr (L a) ≤ ‖x - Rn b‖ - rr (L b)
   generalize w : 10*min 99999 (max (i+L b-L a) (DI a b-(i+1))/10)=j
   --> j : ℕ;  w : 10 * min 99999 (max (i + L b - L a) (DI a b - (i + 1)) / 10) = j  ⊢ rr j ≤ ‖x - Rn b‖
   have : j≤0 ∨ j+L a≤ i+L b ∨ j+i+1≤DI a b := by omega
   simp only [rr] at G M l u ⊢;push_cast at u;rify at this
   --> l : ↑i / 2000 ≤ ‖x - Rn a‖;  G : ↑(DI a b) / 2000 ≤ ‖x - Rn a‖ + ‖x - Rn b‖
   --> M : ‖x - Rn a‖ - ↑(L a) / 2000 ≤ ‖x - Rn b‖ - ↑(L b) / 2000;  u : ‖x - Rn a‖ < (↑i + 1) / 2000
   --> this : ↑j ≤ 0 ∨ ↑j + ↑(L a) ≤ ↑i + ↑(L b) ∨ ↑j + ↑i + 1 ≤ ↑(DI a b)  ⊢ ↑j / 2000 ≤ ‖x - Rn b‖
   rcases this with t|t|t <;> linarith [p b]
 --> k : ¬i < 990000
 refine C.trans (sum_le_sum fun b e => Mb F (mem_range.1 e) (p b) (by norm_num) ?_)
 --> b : ℕ;  e : b ∈ range 9  ⊢ rr (10 * 98000) ≤ ‖x - Rn b‖
 have M := m b e;have q := (A a h').1;have z := rr0 (L b)
 --> M : ‖x - Rn a‖ - rr (L a) ≤ ‖x - Rn b‖ - rr (L b);  q : L a ≤ 3000;  z : 0 ≤ rr (L b)
 simp only [rr] at M l z ⊢;rify at q k;push_cast;/-> l : ↑i / 2000 ≤ ‖x - Rn a‖;  M : ‖x - Rn a‖ - ↑(L a) / 2000 ≤ ‖x - Rn b‖ - ↑(L b) / 2000;  z : 0 ≤ ↑(L b) / 2000;  q : ↑(L a) ≤ 3000;  k : ¬↑i < 990000  ⊢ 980000 / 2000 ≤ ‖x - Rn b‖ -/ linarith
lemma lower (F : Facts) {ψ} (st : Mol.IsState ψ) : -485.85≤Mol.energy ψ := by
 have c : Continuous fun x => ψ x^2 := st.1.continuous.pow 2
 have N : HI (fun x => ψ x^2) 1 := ⟨c.integrable_of_hasCompactSupport (s2 st),st.2.2.2⟩
 have P := hi (((HI.sum univ fun (i : E) _ => (HI.sum (Iio i) fun j h => hi (dom c (s2 st) (two (mem_Iio.1 h).ne' (fun _ => gi one_pos 0) (gw one_pos one_pos 0 0)).1)).sub (HI.sum (range 9) fun a _ => (hi (iV c (s2 st) i (Rn a))).mul (Z a))).add (N.mul en)).to (h:=fun x => Mol.potential x*ψ x^2) (fun x => by rw [pot F];simp only [add_mul,sum_mul,sub_mul,div_mul_eq_mul_div,one_mul,mul_div_assoc]) rfl).1
 --> P : HI (fun x => Mol.potential x * ψ x ^ 2) (∫ (x : Fin 32 → Space), Mol.potential x * ψ x ^ 2)
 have K := (HI.sum univ fun i _ => HI.sum univ fun k _ => hi (ik st (vv i k))).to (h:=kinetic Mol.mass ψ) (fun x => by simp [kinetic,molecule,vv]) rfl
 --> K : HI (kinetic Mol.mass ψ) (∑ i, ∑ i_1, ∫ (x : Cfg), (fderiv ℝ ψ x) (vv i i_1) ^ 2 / 2)
 choose u U l using hardy st F
 --> u : E → ℝ;  U : ∀ (i : E), HI (fun x => ∑ a ∈ range 9, le' 0 a ‖x i - Rn a‖ * ψ x ^ 2) (u i)
 --> l : ∀ (i : E), u i ≤ ∑ k, ∫ (x : Cfg), (fderiv ℝ ψ x) (vv i k) ^ 2 / 2
 have A := (HI.sum univ fun i _ => U i).add P
 --> A : HI (fun x => ∑ i, ∑ a ∈ range 9, le' 0 a ‖x i - Rn a‖ * ψ x ^ 2 + Mol.potential x * ψ x ^ 2) (∑ i, u i + ∫ (x : Fin 32 → Space), Mol.potential x * ψ x ^ 2)
 have a1 : ∀ᵐ x : Cfg,∀ i a,0<‖x i-Rn a‖ := ae_all_iff.2 fun i => ae_all_iff.2 fun a => (Measure.ae_eval_ne (fun _ : E => (volume : Measure Space)) i (Rn a)).mono fun x h => norm_sub_pos_iff.2 h
 have a2 : ∀ᵐ x : Cfg,∀ i j,j< i → x i-x j≠0 := by
  simp only [ae_all_iff];intro i j h
  --> i j : E;  h : j < i  ⊢ ∀ᵐ (a : Cfg), a i - a j ≠ 0
  let f : Cfg →ₗ[ℝ] Space := LinearMap.proj (R:=ℝ) (φ:=fun _ : E => Space) i-LinearMap.proj (R:=ℝ) (φ:=fun _ : E => Space) j
  exact measure_eq_zero_iff_ae_notMem.1 (Measure.addHaar_submodule volume f.ker fun e => by
   --> e : f.ker = ⊤  ⊢ False
   have : vv i 0∈f.ker := by rw [e];/-> ⊢ vv i 0 ∈ ⊤ -/ trivial
   simp [f,vv,h.ne] at this)
 have := integral_mono_ae (N.mul (-485.85)).1 A.1 (by
  --> ⊢ (fun x => -485.85 * ψ x ^ 2) ≤ᵐ[volume] fun x => ∑ i, ∑ a ∈ range 9, le' 0 a ‖x i - Rn a‖ * ψ x ^ 2 + Mol.potential x * ψ x ^ 2
  filter_upwards [a1,a2] with x p q
  --> x : Fin 32 → Space;  p : ∀ (i : E) (a : ℕ), 0 < ‖x i - Rn a‖;  q : ∀ (i j : E), j < i → x i - x j ≠ 0
  --> ⊢ -485.85 * ψ x ^ 2 ≤ ∑ i, ∑ a ∈ range 9, le' 0 a ‖x i - Rn a‖ * ψ x ^ 2 + Mol.potential x * ψ x ^ 2
  simp only [←sum_mul,←add_mul];refine mul_le_mul_of_nonneg_right ?_ (sq_nonneg _)
  --> ⊢ -485.85 ≤ ∑ i, ∑ i_1 ∈ range 9, le' 0 i_1 ‖x i - Rn i_1‖ + Mol.potential x
  have a := sum_le_sum (s:=univ) fun i _ => mub F (x i) (p i)
  --> a : ∑ i, mu ≤ ∑ i, ∑ a ∈ range 9, WW a ‖x i - Rn a‖
  have b := sum_le_sum (s:=univ) fun i _ => sum_le_sum fun j h => wb F (norm_pos_iff.2 (q i j (mem_Iio.1 h)))
  --> b : ∑ i, ∑ i_1 < i, ww (‖x i - x i_1‖ ^ 2) ≤ ∑ i, ∑ i_1 < i, 1 / ‖x i - x i_1‖
  simp only [WW,sum_add_distrib,sum_sub_distrib,sum_const,card_univ,Fintype.card_fin,nsmul_eq_mul,Nat.cast_ofNat] at a
  --> a : 32 * mu ≤ ∑ x_1, ∑ x_2 ∈ range 9, le' 0 x_2 ‖x x_1 - Rn x_2‖ - ∑ x_1, ∑ x_2 ∈ range 9, Z x_2 / ‖x x_1 - Rn x_2‖ + ∑ x_1, ∑ x_2 ∈ range 9, ph x_2 (‖x x_1 - Rn x_2‖ ^ 2)
  rw [pot F,sum_sub_distrib];/-> ⊢ -485.85 ≤ … + (∑ x_1, ∑ j < x_1, 1 / ‖x x_1 - x j‖ - ∑ x_1, ∑ a ∈ range 9, Z a / ‖x x_1 - Rn a‖ + en) -/ linarith [ons F x,F.2.2.2.2.2.2.2.2.2.2.2.2.2.1])
 --> this : ∫ (x : Fin 32 → Space), -485.85 * ψ x ^ 2 ≤ ∫ (x : Fin 32 → Space), ∑ i, ∑ a ∈ range 9, le' 0 a ‖x i - Rn a‖ * ψ x ^ 2 + Mol.potential x * ψ x ^ 2
 rw [A.2,(N.mul _).2] at this
 --> this : -485.85 * 1 ≤ ∑ i, u i + ∫ (x : Fin 32 → Space), Mol.potential x * ψ x ^ 2
 rw [Particles.energy,(K.add P).2];/-> ⊢ -485.85 ≤ (∑ i, ∑ i_1, ∫ (x : Cfg), (fderiv ℝ ψ x) (vv i i_1) ^ 2 / 2) + ∫ (x : Fin 32 → Space), Mol.potential x * ψ x ^ 2 -/ linarith [sum_le_sum (s:=univ) fun i _ => l i]

theorem main : Facts → Claim (-485.85) ∧ ¬Claim (-207.6686) := by
 intro F
 --> F : Facts
 obtain ⟨ψ,s,h⟩ := upper F
 --> ψ : (Fin 32 → Space) → ℝ;  s : Mol.IsState ψ;  h : Mol.energy ψ < -207.6686
 have l : ∀ e∈Mol.energy '' {ψ | Mol.IsState ψ},-485.85≤e := by
  rintro _ ⟨p,t,rfl⟩;/-> p : (Fin 32 → Space) → ℝ;  t : p ∈ {ψ | Mol.IsState ψ}  ⊢ -485.85 ≤ Mol.energy p -/ exact lower F t
 exact ⟨le_csInf ⟨_,ψ,s,rfl⟩ l,not_le.2 (lt_of_le_of_lt (csInf_le ⟨_,l⟩ ⟨ψ,s,rfl⟩) h)⟩
```
